# Critical point of an anisotropic Ising model in three dimensions: bounds proved in Lean

## Problem

The ferromagnetic Ising model on Z³ has nearest-neighbour couplings 1, 3/4 and 1/2 along the three axes, and no field. A configuration σ of spins ±1 has weight exp(β Σ J σ(x) σ(y)), summed over the bonds. The number is the critical inverse temperature: the infimum of the β at which the spontaneous magnetisation is positive. It is less than 1.

## Result

The exact value is between 0.293797 and 0.304835. The gap is 3.6% of its size.

## The claim in Lean 4

```lean
import Mathlib

namespace Problem

noncomputable section

abbrev Site := Fin 3 → ℤ

def box (n : ℕ) : Finset Site := Fintype.piFinset fun _ => Finset.Icc (-(n : ℤ)) n

def coupling : Fin 3 → ℝ := ![1, 3 / 4, 1 / 2]

/-- A configuration is given by its set `S` of minus spins. -/
def spin (S : Finset Site) (x : Site) : ℝ := if x ∈ S then -1 else 1

/-- The sum includes every bond that touches `box n`. -/
def weight (β : ℝ) (n : ℕ) (S : Finset Site) : ℝ :=
  Real.exp (β * ∑ x ∈ box (n + 1), ∑ i : Fin 3, coupling i * spin S x * spin S (x + Pi.single i 1))

/-- The mean spin at the origin, when all spins outside `box n` are plus. -/
def magnetisation (β : ℝ) (n : ℕ) : ℝ :=
  (∑ S ∈ (box n).powerset, spin S 0 * weight β n S) / ∑ S ∈ (box n).powerset, weight β n S

def Ordered (β : ℝ) : Prop := ∃ c : ℝ, 0 < c ∧ ∀ n, c ≤ magnetisation β n

end

end Problem

noncomputable def value : ℝ :=
  sInf (insert 1 {β : ℝ | 0 ≤ β ∧ Problem.Ordered β})

def Lower (b : ℝ) : Prop := b ≤ value

def Upper (b : ℝ) : Prop := value ≤ b
```

## Numerical facts for the lower bound

These assertions were checked in ball arithmetic. The proof assumes them, as the proposition `Facts` about exact real numbers, with their definitions in the namespace `Numerics`. A body of `...` stands for an array in the certificate.

```python
def cut() -> Nat: ...
def bnum() -> Nat: ...
def norm() -> Nat: ...
def cost(d: Nat) -> Nat: ...
def tl(d: Nat) -> Nat: ...
def U(d: Nat) -> Nat: ...
def fl(d: Nat) -> Nat: ...
def w0(d: Nat) -> Nat: ...
def th(i: Nat) -> Real:
    return 1 - 2 / (exp(bnum() / 1000000 * (4 - i) / 2) + 1)
assert all(tl(d) <= 1048576 * th(d // 2) and 1048576 * th(d // 2) <= tl(d) + 1 and fl(d + 1) <= U(d) for d in range(6))
assert fl(0) == 0
def opp(d: Nat) -> Nat:
    return d + 1 - 2 * (d % 2)
@table(7)
def dk(d: Nat) -> Nat:
    return 4097 if d == 0 else 4095 if d == 1 else 4160 if d == 2 else 4032 if d == 3 else 8192 if d == 4 else 0 if d == 5 else 4096
@table(20)
def p8(j: Nat) -> Nat:
    return 8 ** j
@table(262144)
def dist(p: Nat) -> Nat:
    return sum(cost(2 * i) * (((p + 133152) // 64 ** i % 64 - 32) + (32 - (p + 133152) // 64 ** i % 64)) for i in range(3))
@table(6)
def dm(d: Nat) -> Nat:
    return cost(d) * 4294967296 + 258048 + dk(d)
def walk(e: Nat, o: Nat, p: Nat) -> Nat:
    q = p + dm(e - 1)
    return q + 32 * dm(5) if p % 262144 == 0 and p != 0 and e <= o or q % 262144 == 0 and opp(e - 1) < o else q
def scan(w: Nat, o: Nat, p: Nat) -> Nat:
    return p if w == 0 else scan(w // 8, o, walk(w % 8, o, p))
def valid(w: Nat) -> Nat:
    p = scan(w, w % 8, 0)
    return 0 if cut() == 0 else 1 if w < p8(16) and p // 4294967296 + dist(p % 262144) <= cut() else 0
def good(w: Nat) -> Nat:
    return 0 if w % 8 == 7 or w % 8 == 0 and w != 0 else valid(w)
def count(n: Nat, w: Nat) -> Nat:
    return 0 if n == 0 or good(w) == 0 else 1 + sum(count(n - 1, 8 * w + d + 1) for d in range(8))
N = count(cut(), 0)
assert 0 < N
shown = show(N)
def bump(w: Nat) -> Nat:
    return w // 8 + 1 if w % 8 == 7 else w + 1
def adv(n: Nat, w: Nat) -> Nat:
    return w if n == 0 or good(w) == 1 else adv(n - 1, bump(w))
@table(N)
def wd(s: Nat) -> Nat:
    return 0 if s == 0 else adv(cut(), wd(s - 1) * 8 + 1)
def size(w: Nat) -> Nat:
    return sum(1 if p8(j) <= w else 0 for j in range(17))
@table(N)
def ln(s: Nat) -> Nat:
    return 0 if cut() == 0 else size(wd(s))
@table(N)
def key(s: Nat) -> Nat:
    return 0 if cut() == 0 else wd(s) * p8(18 - ln(s))
def find(k: Nat, lo: Nat, n: Nat) -> Nat:
    return lo if n <= 1 else find(k, lo + n // 2 if key(lo + n // 2) <= k else lo, n - n // 2)
def trim(n: Nat, w: Nat) -> Nat:
    return w * p8(18 - n) if n == 0 or valid(w) == 1 else trim(n - 1, w // 8)
def lt(s: Nat, j: Nat) -> Nat:
    return 0 if cut() == 0 else key(s) // p8(17 - j) % 8 - 1
def pk(s: Nat, j: Nat) -> Nat:
    return sum(dk(lt(s, i)) for i in range(j + 1))
def pick(s: Nat, d: Nat, n: Nat, r: Nat) -> Nat:
    return n if n != 0 and r == 0 and pk(s, n - 1) + dk(d) == 4096 * (n + 1) else r
def first(s: Nat, d: Nat, n: Nat) -> Nat:
    return 0 if n == 0 else pick(s, d, n, first(s, d, n - 1))
@table(N, 7)
def wit(s: Nat, d: Nat) -> Nat:
    return first(s, d, ln(s))
def known(s: Nat, d: Nat) -> Nat:
    return 0 if wit(s, d) == 0 else lt(s, wit(s, d) - 1) + 1
@table(N, 6)
def nx(s: Nat, d: Nat) -> Nat:
    return 0 if d < known(s, 6) or opp(d) < known(s, d) else find(trim(ln(s) + 1, (d + 1) * p8(ln(s)) + wd(s)), 0, N)
def own(s: Nat, j: Nat) -> Nat:
    return 1048576 if wit(s, 6) == j + 1 else 0
def lane3(x: Nat, r: Nat) -> Nat:
    return (x if r == 0 else x // 2097152 if r == 1 else x // 4398046511104) % 2097152
def lane2(x: Nat, r: Nat) -> Nat:
    return x % 4294967296 * (1 - r) + x // 4294967296 * r
def mixH(s: Nat, c0: Nat, c1: Nat, c2: Nat, c3: Nat, c4: Nat, c5: Nat) -> Nat:
    return ((((((0 * 1048576 + tl(5) * c5) * (1048576 if nx(s, 5) == 0 else w0(5)) // 1099511627776 * 1048576 + tl(4) * c4) * (1048576 if nx(s, 4) == 0 else w0(4)) // 1099511627776 * 1048576 + tl(3) * c3) * (1048576 if nx(s, 3) == 0 else w0(3)) // 1099511627776 * 1048576 + tl(2) * c2) * (1048576 if nx(s, 2) == 0 else w0(2)) // 1099511627776 * 1048576 + tl(1) * c1) * (1048576 if nx(s, 1) == 0 else w0(1)) // 1099511627776 * 1048576 + tl(0) * c0) * (1048576 if nx(s, 0) == 0 else w0(0)) // 1099511627776
def H16(s: Nat) -> Nat:
    return 0
def H15e(s: Nat) -> Nat:
    return min(4294967295, own(s, 15) + mixH(s, H16(nx(s, 0)), H16(nx(s, 1)), H16(nx(s, 2)), H16(nx(s, 3)), H16(nx(s, 4)), H16(nx(s, 5))) if 15 < ln(s) else 0) if s < N else 0
@table(N // 2 + 1)
def H15p(i: Nat) -> Nat:
    return H15e(2 * i + 0) * 1 + H15e(2 * i + 1) * 4294967296
def H15(s: Nat) -> Nat:
    return lane2(H15p(s // 2), s % 2)
# Left out here: 105 repetitive lines, which define H14e, H14p, H14, H13e, H13p, H13, H12e, H12p, H12, H11e, H11p, H11 and more.

@table(N, 6)
def W(s: Nat, d: Nat) -> Nat:
    return 1099511627776 // (1048576 + tl(d) * H0(nx(s, d)) // 1048576)
def mixG(s: Nat, c0: Nat, c1: Nat, c2: Nat, c3: Nat, c4: Nat, c5: Nat) -> Nat:
    return ((((((0 * 1048576 + tl(5) * c5) * W(s, 5) // 1099511627776 * 1048576 + tl(4) * c4) * W(s, 4) // 1099511627776 * 1048576 + tl(3) * c3) * W(s, 3) // 1099511627776 * 1048576 + tl(2) * c2) * W(s, 2) // 1099511627776 * 1048576 + tl(1) * c1) * W(s, 1) // 1099511627776 * 1048576 + tl(0) * c0) * W(s, 0) // 1099511627776
def G16(s: Nat) -> Nat:
    return 0
def G15e(s: Nat) -> Nat:
    return min(4294967295, own(s, 15) + mixG(s, G16(nx(s, 0)), G16(nx(s, 1)), G16(nx(s, 2)), G16(nx(s, 3)), G16(nx(s, 4)), G16(nx(s, 5))) if 15 < ln(s) else 0) if s < N else 0
@table(N // 2 + 1)
def G15p(i: Nat) -> Nat:
    return G15e(2 * i + 0) * 1 + G15e(2 * i + 1) * 4294967296
def G15(s: Nat) -> Nat:
    return lane2(G15p(s // 2), s % 2)
# Left out here: 105 repetitive lines, which define G14e, G14p, G14, G13e, G13p, G13, G12e, G12p, G12, G11e, G11p, G11 and more.

def GG(s: Nat, j: Nat) -> Nat:
    return ((((G0(s) if j < 1 else G1(s)) if j < 2 else (G2(s) if j < 3 else G3(s))) if j < 4 else ((G4(s) if j < 5 else G5(s)) if j < 6 else (G6(s) if j < 7 else G7(s)))) if j < 8 else (((G8(s) if j < 9 else G9(s)) if j < 10 else (G10(s) if j < 11 else G11(s))) if j < 12 else ((G12(s) if j < 13 else G13(s)) if j < 14 else (G14(s) if j < 15 else G15(s)))))
@table(N, 8)
def GP(s: Nat, j: Nat) -> Nat:
    return 0 if cut() == 0 else GG(s, 2 * j) + GG(s, 2 * j + 1) * 4294967296
def gam(s: Nat, j: Nat) -> Nat:
    return lane2(GP(s, j // 2), j % 2) if j < 16 else 0
@table(N, 6)
def L(s: Nat, d: Nat) -> Nat:
    return tl(d) * min(H0(nx(s, d)), G0(nx(s, d))) // 1048576
def gstep(s: Nat, d: Nat, j: Nat, r: Nat) -> Nat:
    return r if nx(s, d) == 0 else (r * 1048576 + tl(d) * gam(nx(s, d), j + 1)) * W(s, d) // 1099511627776
def grec(s: Nat, j: Nat, n: Nat) -> Nat:
    return 0 if n == 0 else gstep(s, 6 - n, j, grec(s, j, n - 1))
@table(N, 6)
def Z(s: Nat, d: Nat) -> Nat:
    return 0 if nx(s, d) == 0 else (sum(U(lt(s, j)) * grec(s, j, 6 - d) for j in range(ln(s))) + 1048575) // 1048576
def rise(s: Nat, d: Nat, j: Nat, r: Nat) -> Nat:
    return gstep(s, d, j, r) - r
@table(N, 6)
def Y(s: Nat, d: Nat) -> Nat:
    return 0 if nx(s, d) == 0 else (sum(U(lt(s, j)) * rise(s, d, j, grec(s, j, 5 - d)) for j in range(ln(s))) + 1048575) // 1048576
@table(N)
def ZZ(s: Nat) -> Nat:
    return (sum(U(lt(s, j)) * (gam(s, j) - own(s, j)) for j in range(ln(s))) + 1048575) // 1048576
@table(N, 6)
def gm(s: Nat, d: Nat) -> Nat:
    return 0 if sum(nx(s, e) if d < e else 0 for e in range(6)) == 0 else tl(d) + 1
def astep(s: Nat, d: Nat, c: Nat, x: Nat) -> Nat:
    a = x % 4294967296
    def go() -> Nat:
        S = a * 1048576 + (tl(d) + 1) * c
        r = max(max(S // (1048576 + L(s, d)), (S - L(s, d) * U(d)) // 1048576), (S + gm(s, d) * (fl(d + 1) + Z(s, d))) // (1048576 + L(s, d) + gm(s, d))) + 1
        return max(r, a + Y(s, d)) if wit(s, d) == 0 else r
    b = a if nx(s, d) == 0 else go()
    return max(1048576 - fl(d), x // 4294967296 + a + Y(s, d) - b) * 4294967296 + b
def mixA(s: Nat, f: Nat, c0: Nat, c1: Nat, c2: Nat, c3: Nat, c4: Nat, c5: Nat) -> Nat:
    x = astep(s, 0, c0 * f // 1048576, astep(s, 1, c1 * f // 1048576, astep(s, 2, c2 * f // 1048576, astep(s, 3, c3 * f // 1048576, astep(s, 4, c4 * f // 1048576, astep(s, 5, c5 * f // 1048576, 4503599627370496))))))
    return max(ZZ(s), x % 4294967296 + 1 + (x // 4294967296 - 1048576 if wit(s, 6) == 0 else 0))
def A0(s: Nat) -> Nat:
    return norm()
f0 = norm() * 1048576 // A0(0)
def A1e(s: Nat) -> Nat:
    return min(4294967295, mixA(s, f0, A0(nx(s, 0)), A0(nx(s, 1)), A0(nx(s, 2)), A0(nx(s, 3)), A0(nx(s, 4)), A0(nx(s, 5)))) if s < N else 0
@table(N // 2 + 1)
def A1p(i: Nat) -> Nat:
    return A1e(2 * i + 0) * 1 + A1e(2 * i + 1) * 4294967296
def A1(s: Nat) -> Nat:
    return lane2(A1p(s // 2), s % 2)
# Left out here: 280 repetitive lines, which define A2e, A2p, A2, A3e, A3p, A3, A4e, A4p, A4, A5e, A5p, A5 and more.

@table(N)
def av(s: Nat) -> Nat:
    return 0 if cut() == 0 else (A36(s) + A35(s)) // 2
def anext(s: Nat, n: Nat, x: Nat) -> Nat:
    return astep(s, 6 - n, av(nx(s, 6 - n)), x)
atop = 4503599627370496
def arec(s: Nat, n: Nat) -> Nat:
    return atop if n == 0 else anext(s, n, arec(s, n - 1))
@table(N, 7)
def AM(s: Nat, d: Nat) -> Nat:
    return arec(s, 6 - d)
def A(s: Nat, d: Nat) -> Nat:
    return AM(s, d) % 4294967296
def M(s: Nat, d: Nat) -> Nat:
    return AM(s, d) // 4294967296
rho = show(A35(0) / norm()) + show(A36(0) / norm())
assert all(ln(s) <= 16 and ZZ(s) <= av(s) and M(s, 6) == 1048576 and A(s, 0) < av(s)
    and (wit(s, 6) != 0 or A(s, 0) + M(s, 0) < av(s) + 1048576)
    and all(gam(s, j) <= (own(s, j) + grec(s, j, 6) if j < ln(s) else 0) for j in range(17)) for s in range(N))
assert all(1048576 <= M(s, d) + fl(d) and M(s, d + 1) + A(s, d + 1) + Y(s, d) <= M(s, d) + A(s, d)
    and (nx(s, d) != 0 and wit(s, d) != 0 and known(s, d) <= opp(d) or A(s, d + 1) + Y(s, d) <= A(s, d))
    and ((d < known(s, 6) or opp(d) < known(s, d)) if nx(s, d) == 0 else nx(s, d) < N and ln(nx(s, d)) <= ln(s) + 1 and lt(nx(s, d), 0) == d
        and all(lt(nx(s, d), j + 1) == lt(s, j) for j in range(ln(nx(s, d)) - 1))
        and W(s, d) * (1048576 + L(s, d)) <= 1099511627776 and L(s, d) * 1048576 <= tl(d) * gam(nx(s, d), 0)
        and A(s, d + 1) * 1048576 + (tl(d) + 1) * av(nx(s, d)) + max(L(s, d) * (A(s, d) - U(d)), gm(s, d) * (fl(d + 1) + Z(s, d) - A(s, d))) <= (1048576 + L(s, d)) * A(s, d))
    for s in range(N) for d in range(6))
assert ln(0) == 0
assert bnum() == 293797
```

The certificate's arrays, by value or by size: cut = 14350; bnum = 293797; norm = 1468006; cost = [835, 835, 1019, 1019, 1285, 1285]; tl = [299500, 299500, 227383, 227383, 152935, 152935]; U = [1213521, 1120983, 826705, 605894, 452362, 173752]; fl = [0, 299892, 186648, 152043, 0, 0, 0]; w0 = [1038090, 1038090, 1041236, 1048576, 1048576, 1048576].

The calls to `show` printed:

```text
22841247.00000000000000000
[0.9999652589975790289685465 +/- 5.00e-26]
[0.9999652589975790289685465 +/- 5.00e-26]
```

## Proof for the lower bound

Comments that start with `-->` or `/->` are Lean's own output: what is new in the first goal and its hypotheses before the next tactic, apart from very long entries. In them, … is a subterm that hasn't changed since that goal or hypothesis was last shown.

```lean
section -- C.Basic


/-! Finite Ising systems with arbitrary interactions, and Griffiths' inequalities. -/

namespace Ising
open Finset
open scoped symmDiff
noncomputable section

variable {V ι : Type*} [DecidableEq V]

def sp (S : Finset V) (x : V) : ℝ := if x ∈ S then -1 else 1

lemma sp_cases (S : Finset V) (x : V) : sp S x = 1 ∨ sp S x = -1 := by
  unfold sp; split_ifs <;> simp

@[simp] lemma sp_mul_self (S : Finset V) (x : V) : sp S x * sp S x = 1 := by
  rcases sp_cases S x with h | h <;> simp [h]

lemma sp_symmDiff (S T : Finset V) (x : V) : sp (S ∆ T) x = sp S x * sp T x := by
  by_cases h : x ∈ S <;> by_cases h' : x ∈ T <;> simp [sp, mem_symmDiff, h, h']

/-- Products of spins. -/
structure Chr (f : Finset V → ℝ) : Prop where
  mul' : ∀ S T, f (S ∆ T) = f S * f T
  pm : ∀ S, f S = 1 ∨ f S = -1

lemma Chr.one : Chr fun _ : Finset V => 1 := ⟨by simp, by simp⟩

lemma chr_sp (x : V) : Chr fun S => sp S x := ⟨fun S T => sp_symmDiff S T x, fun S => sp_cases S x⟩

lemma Chr.mul {f g : Finset V → ℝ} (hf : Chr f) (hg : Chr g) : Chr fun S => f S * g S :=
  ⟨fun S T => by rw [hf.mul', hg.mul']; ring, fun S => by
    --> ⊢ f S * g S = 1 ∨ f S * g S = -1
    rcases hf.pm S with h | h <;> rcases hg.pm S with h' | h' <;> simp [h, h']⟩

lemma Chr.prod (s : Finset ι) {f : ι → Finset V → ℝ} (hf : ∀ i, Chr (f i)) :
    Chr fun S => ∏ i ∈ s, f i S := by
  induction s using Finset.cons_induction with
  --> ⊢ Chr fun S => ∏ i ∈ ∅, f i S
  | empty => exact Chr.one
  --> a : ι;  ha : a ∉ s;  ih : Chr fun S => ∏ i ∈ s, f i S  ⊢ Chr fun S => ∏ i ∈ cons a s ha, f i S
  | cons a s ha ih => simpa only [prod_cons] using (hf a).mul ih

lemma sum_flip {Λ T : Finset V} (hT : T ⊆ Λ) (f : Finset V → ℝ) :
    ∑ S ∈ Λ.powerset, f (S ∆ T) = ∑ S ∈ Λ.powerset, f S := by
  have h : ∀ S ∈ Λ.powerset, S ∆ T ∈ Λ.powerset := fun S hS =>
    mem_powerset.2 (le_trans symmDiff_le_sup (sup_le (mem_powerset.1 hS) hT))
  exact sum_nbij' (· ∆ T) (· ∆ T) h h (by simp) (by simp) (by simp)

lemma gks1 (Λ : Finset V) (s : Finset ι) {t : ι → ℝ} {χ : ι → Finset V → ℝ} (ht : ∀ e, 0 ≤ t e)
    (hχ : ∀ e, Chr (χ e)) {f : Finset V → ℝ} (hf : Chr f) :
    0 ≤ ∑ S ∈ Λ.powerset, f S * ∏ e ∈ s, (1 + t e * χ e S) := by
  induction s using Finset.cons_induction generalizing f with
  | empty =>
    --> ⊢ 0 ≤ ∑ S ∈ Λ.powerset, f S * ∏ e ∈ ∅, (1 + t e * χ e S)
    simp only [prod_empty, mul_one]
    --> ⊢ 0 ≤ ∑ S ∈ Λ.powerset, f S
    by_cases h : ∃ T ⊆ Λ, f T = -1
    --> h : ∃ T ⊆ Λ, f T = -1
    · obtain ⟨T, hT, h⟩ := h
      --> T : Finset V;  hT : T ⊆ Λ;  h : f T = -1
      have := sum_flip hT f
      --> this : ∑ S ∈ Λ.powerset, f (S ∆ T) = ∑ S ∈ Λ.powerset, f S
      simp only [hf.mul', h, mul_neg, mul_one, sum_neg_distrib] at this
      --> this : -∑ x ∈ Λ.powerset, f x = ∑ x ∈ Λ.powerset, f x
      linarith
    --> h : ¬∃ T ⊆ Λ, f T = -1
    · refine sum_nonneg fun S hS => ?_
      --> S : Finset V;  hS : S ∈ Λ.powerset  ⊢ 0 ≤ f S
      rw [(hf.pm S).resolve_right fun h' => h ⟨S, mem_powerset.1 hS, h'⟩]; /-> ⊢ 0 ≤ 1 -/ simp
  | cons a s ha ih =>
    --> a : ι;  ha : a ∉ s
    --> ih : ∀ {f : Finset V → ℝ}, Chr f → 0 ≤ ∑ S ∈ Λ.powerset, f S * ∏ e ∈ s, (1 + t e * χ e S)
    --> ⊢ 0 ≤ ∑ S ∈ Λ.powerset, f S * ∏ e ∈ cons a s ha, (1 + t e * χ e S)
    refine (add_nonneg (ih hf) (mul_nonneg (ht a) (ih (hf.mul (hχ a))))).trans_eq ?_
    --> ⊢ ∑ S ∈ Λ.powerset, f S * ∏ e ∈ s, (1 + t e * χ e S) + t a * ∑ S ∈ Λ.powerset, f S * χ a S * ∏ e ∈ s, (1 + t e * χ e S) = …
    rw [mul_sum, ← sum_add_distrib]
    --> ⊢ ∑ x ∈ Λ.powerset, (f x * ∏ e ∈ s, (1 + t e * χ e x) + t a * (f x * χ a x * ∏ e ∈ s, (1 + t e * χ e x))) = …
    exact sum_congr rfl fun S _ => by rw [prod_cons]; /-> S : Finset V;  x✝ : S ∈ Λ.powerset  ⊢ f S * ∏ e ∈ s, (1 + t e * χ e S) + t a * (f S * χ a S * ∏ e ∈ s, (1 + t e * χ e S)) = f S * ((1 + t a * χ a S) * ∏ x ∈ s, (1 + t x * χ x S)) -/ ring

/-- A family of ferromagnetic interactions. -/
structure Sys (V ι : Type*) [DecidableEq V] where
  t : ι → ℝ
  χ : ι → Finset V → ℝ
  t0 : ∀ e, 0 ≤ t e
  t1 : ∀ e, t e < 1
  chr : ∀ e, Chr (χ e)

namespace Sys
variable (Y : Sys V ι) (Λ : Finset V) (s : Finset ι) {f g : Finset V → ℝ}

def wt (S : Finset V) : ℝ := ∏ e ∈ s, (1 + Y.t e * Y.χ e S)

lemma fac_pos (e : ι) (S : Finset V) : 0 < 1 + Y.t e * Y.χ e S := by
  rcases (Y.chr e).pm S with h | h <;> rw [h] <;> linarith [Y.t0 e, Y.t1 e]

lemma wt_pos (S : Finset V) : 0 < Y.wt s S := prod_pos fun e _ => Y.fac_pos e S

def Z (f : Finset V → ℝ) : ℝ := ∑ S ∈ Λ.powerset, f S * Y.wt s S

lemma Z_pos : 0 < Y.Z Λ s fun _ => 1 :=
  sum_pos (fun S _ => by simpa using Y.wt_pos s S) (powerset_nonempty _)

def ex (f : Finset V → ℝ) : ℝ := Y.Z Λ s f / Y.Z Λ s fun _ => 1

lemma ex_add (f g : Finset V → ℝ) : Y.ex Λ s (fun S => f S + g S) = Y.ex Λ s f + Y.ex Λ s g := by
  simp only [ex, Z, add_mul, sum_add_distrib, add_div]

lemma ex_smul (c : ℝ) (f : Finset V → ℝ) : Y.ex Λ s (fun S => c * f S) = c * Y.ex Λ s f := by
  simp only [ex, Z, mul_assoc, ← mul_sum, mul_div_assoc]

@[simp] lemma ex_const (c : ℝ) : Y.ex Λ s (fun _ => c) = c := by
  simpa [ex, (Y.Z_pos Λ s).ne'] using Y.ex_smul Λ s c fun _ => 1

lemma ex_mono (h : ∀ S ⊆ Λ, f S ≤ g S) : Y.ex Λ s f ≤ Y.ex Λ s g :=
  div_le_div_of_nonneg_right (sum_le_sum fun S hS =>
    mul_le_mul_of_nonneg_right (h S (mem_powerset.1 hS)) (Y.wt_pos s S).le) (Y.Z_pos Λ s).le

lemma ex_congr (h : ∀ S ⊆ Λ, f S = g S) : Y.ex Λ s f = Y.ex Λ s g :=
  le_antisymm (Y.ex_mono Λ s fun S hS => (h S hS).le) (Y.ex_mono Λ s fun S hS => (h S hS).ge)

lemma ex_nonneg (hf : Chr f) : 0 ≤ Y.ex Λ s f :=
  div_nonneg (gks1 Λ s Y.t0 Y.chr hf) (Y.Z_pos Λ s).le

lemma ex_le_one (hf : Chr f) : Y.ex Λ s f ≤ 1 :=
  (Y.ex_mono Λ s fun S _ => by rcases hf.pm S with h | h <;> simp [h]).trans (Y.ex_const Λ s 1).le

lemma Z_mul_Z (f g : Finset V → ℝ) : Y.Z Λ s f * Y.Z Λ s g = ∑ T ∈ Λ.powerset, Y.wt s T ^ 0 *
    ∑ S ∈ Λ.powerset, f S * g (T ∆ S) * (Y.wt s S * Y.wt s (T ∆ S)) := by
  simp only [pow_zero, one_mul]
  --> ⊢ Y.Z Λ s f * Y.Z Λ s g = ∑ x ∈ Λ.powerset, ∑ S ∈ Λ.powerset, f S * g (x ∆ S) * (Y.wt s S * Y.wt s (x ∆ S))
  rw [sum_comm, Z, sum_mul]
  --> ⊢ ∑ i ∈ Λ.powerset, f i * Y.wt s i * Y.Z Λ s g = ∑ y ∈ Λ.powerset, ∑ x ∈ Λ.powerset, f y * g (x ∆ y) * (Y.wt s y * Y.wt s (x ∆ y))
  refine sum_congr rfl fun S hS => ?_
  --> S : Finset V;  hS : S ∈ Λ.powerset
  --> ⊢ f S * Y.wt s S * Y.Z Λ s g = ∑ x ∈ Λ.powerset, f S * g (x ∆ S) * (Y.wt s S * Y.wt s (x ∆ S))
  rw [Z, ← sum_flip (mem_powerset.1 hS), mul_sum]
  --> ⊢ ∑ i ∈ Λ.powerset, f S * Y.wt s S * (g (i ∆ S) * Y.wt s (i ∆ S)) = …
  exact sum_congr rfl fun T _ => by ring

lemma dup_nonneg (T : Finset V) (hf : Chr f) :
    0 ≤ ∑ S ∈ Λ.powerset, f S * (Y.wt s S * Y.wt s (T ∆ S)) := by
  have hp (e) : 0 < 1 + Y.t e ^ 2 * Y.χ e T := by
    rcases (Y.chr e).pm T with h | h <;> rw [h] <;> nlinarith [Y.t0 e, Y.t1 e]
  have h := gks1 Λ s (t := fun e => Y.t e * (1 + Y.χ e T) / (1 + Y.t e ^ 2 * Y.χ e T))
    (fun e => div_nonneg (mul_nonneg (Y.t0 e) (by
      --> e : ι  ⊢ 0 ≤ 1 + Y.χ e T
      rcases (Y.chr e).pm T with h | h <;> norm_num [h])) (hp e).le) Y.chr hf
  --> h : 0 ≤ ∑ S ∈ Λ.powerset, f S * ∏ e ∈ s, (1 + Y.t e * (1 + Y.χ e T) / (1 + Y.t e ^ 2 * Y.χ e T) * Y.χ e S)
  refine (mul_nonneg (prod_pos (s := s) fun e _ => hp e).le h).trans_eq ?_
  --> ⊢ (∏ i ∈ s, (1 + Y.t i ^ 2 * Y.χ i T)) * ∑ S ∈ Λ.powerset, f S * ∏ e ∈ s, (1 + Y.t e * (1 + Y.χ e T) / (1 + Y.t e ^ 2 * Y.χ e T) * Y.χ e S) = …
  rw [mul_sum]
  --> ⊢ ∑ i ∈ Λ.powerset, … * (f i * ∏ e ∈ s, (1 + … * Y.χ e i)) = …
  refine sum_congr rfl fun S _ => ?_
  --> S : Finset V;  x✝ : S ∈ Λ.powerset
  --> ⊢ … * (f S * ∏ e ∈ s, (1 + … * Y.χ e S)) = f S * (Y.wt s S * Y.wt s (T ∆ S))
  rw [mul_left_comm, wt, wt, ← prod_mul_distrib, ← prod_mul_distrib]
  --> ⊢ f S * ∏ x ∈ s, (1 + Y.t x ^ 2 * Y.χ x T) * (1 + Y.t x * (1 + Y.χ x T) / (1 + Y.t x ^ 2 * Y.χ x T) * Y.χ x S) = f S * ∏ x ∈ s, (1 + Y.t x * Y.χ x S) * (1 + Y.t x * Y.χ x (T ∆ S))
  congr 1
  --> ⊢ ∏ x ∈ s, (1 + Y.t x ^ 2 * Y.χ x T) * (1 + Y.t x * (1 + Y.χ x T) / (1 + Y.t x ^ 2 * Y.χ x T) * Y.χ x S) = ∏ x ∈ s, (1 + Y.t x * Y.χ x S) * (1 + Y.t x * Y.χ x (T ∆ S))
  refine prod_congr rfl fun e _ => ?_
  --> e : ι;  x✝ : e ∈ s
  --> ⊢ (1 + Y.t e ^ 2 * Y.χ e T) * (1 + Y.t e * (1 + Y.χ e T) / (1 + Y.t e ^ 2 * Y.χ e T) * Y.χ e S) = (1 + Y.t e * Y.χ e S) * (1 + Y.t e * Y.χ e (T ∆ S))
  have := (hp e).ne'
  --> this : 1 + Y.t e ^ 2 * Y.χ e T ≠ 0
  rw [(Y.chr e).mul']
  --> ⊢ … = (1 + Y.t e * Y.χ e S) * (1 + Y.t e * (Y.χ e T * Y.χ e S))
  rcases (Y.chr e).pm S with h | h <;> rw [h] <;> field_simp <;> ring

lemma gks2 (hf : Chr f) (hg : Chr g) : Y.ex Λ s f * Y.ex Λ s g ≤ Y.ex Λ s fun S => f S * g S := by
  have hZ := Y.Z_pos Λ s
  --> hZ : 0 < Y.Z Λ s fun x => 1
  rw [ex, ex, ex, div_mul_div_comm, ← mul_div_mul_right (Y.Z Λ s fun S => f S * g S) _ hZ.ne']
  --> ⊢ Y.Z Λ s f * Y.Z Λ s g / ((Y.Z Λ s fun x => 1) * Y.Z Λ s fun x => 1) ≤ ((Y.Z Λ s fun S => f S * g S) * Y.Z Λ s fun x => 1) / ((Y.Z Λ s fun x => 1) * Y.Z Λ s fun x => 1)
  gcongr ?_ / _
  --> ⊢ Y.Z Λ s f * Y.Z Λ s g ≤ (Y.Z Λ s fun S => f S * g S) * Y.Z Λ s fun x => 1
  rw [Z_mul_Z, Z_mul_Z]
  --> ⊢ ∑ T ∈ Λ.powerset, Y.wt s T ^ 0 * ∑ S ∈ Λ.powerset, f S * g (T ∆ S) * (Y.wt s S * Y.wt s (T ∆ S)) ≤ ∑ T ∈ Λ.powerset, Y.wt s T ^ 0 * ∑ S ∈ Λ.powerset, f S * g S * 1 * (Y.wt s S * Y.wt s (T ∆ S))
  refine sum_le_sum fun T _ => ?_
  --> T : Finset V;  x✝ : T ∈ Λ.powerset
  --> ⊢ Y.wt s T ^ 0 * ∑ S ∈ Λ.powerset, f S * g (T ∆ S) * (Y.wt s S * Y.wt s (T ∆ S)) ≤ Y.wt s T ^ 0 * ∑ S ∈ Λ.powerset, f S * g S * 1 * (Y.wt s S * Y.wt s (T ∆ S))
  have h := Y.dup_nonneg Λ s T (hf.mul hg)
  --> h : 0 ≤ ∑ S ∈ Λ.powerset, f S * g S * (Y.wt s S * Y.wt s (T ∆ S))
  rcases hg.pm T with e | e <;> simp [hg.mul', e, h]

lemma ex_mono_sites {Λ Λ' : Finset V} (h : Λ' ⊆ Λ) (hf : Chr f) : Y.ex Λ s f ≤ Y.ex Λ' s f := by
  refine (antitone_iff_forall_insert_le (f := fun Λ => Y.ex Λ s f)).2 (fun Λ x hx => ?_) h
  --> h : Λ' ⊆ Λ✝;  x : V;  hx : x ∉ Λ  ⊢ Y.ex (insert x Λ) s f ≤ Y.ex Λ s f
  have e (f : Finset V → ℝ) : Y.Z Λ s f = Y.ex (insert x Λ) s (fun S => f S + f S * sp S x) *
      (Y.Z (insert x Λ) s (fun _ => 1) / 2) := by
    rw [ex, div_mul_div_cancel₀ (Y.Z_pos _ _).ne', Z, Z, sum_powerset_insert hx,
      ← sum_add_distrib, sum_div]
    --> ⊢ ∑ S ∈ Λ.powerset, f S * Y.wt s S = ∑ i ∈ Λ.powerset, ((f i + f i * sp i x) * Y.wt s i + (f (insert x i) + f (insert x i) * sp (insert x i) x) * Y.wt s (insert x i)) / 2
    refine sum_congr rfl fun S hS => ?_
    --> S : Finset V;  hS : S ∈ Λ.powerset
    --> ⊢ f S * Y.wt s S = ((f S + f S * sp S x) * Y.wt s S + (f (insert x S) + f (insert x S) * sp (insert x S) x) * Y.wt s (insert x S)) / 2
    simp [sp, notMem_mono (mem_powerset.1 hS) hx]; /-> ⊢ f S * Y.wt s S = (f S + f S) * Y.wt s S / 2 -/ ring
  --> e : ∀ (f : Finset V → ℝ), Y.Z Λ s f = (Y.ex (insert x Λ) s fun S => f S + f S * sp S x) * ((Y.Z (insert x Λ) s fun x => 1) / 2)
  conv_rhs => rw [ex, e, e, mul_div_mul_right _ _ (half_pos (Y.Z_pos _ _)).ne', ex_add, ex_add]
  --> ⊢ Y.ex (insert x Λ) s f ≤ (Y.ex (insert x Λ) s f + Y.ex (insert x Λ) s fun S => f S * sp S x) / ((Y.ex (insert x Λ) s fun S => 1) + Y.ex (insert x Λ) s fun S => 1 * sp S x)
  simp only [ex_const, one_mul]
  --> ⊢ Y.ex (insert x Λ) s f ≤ … / (1 + Y.ex (insert x Λ) s fun S => sp S x)
  rw [le_div_iff₀ (by linarith [Y.ex_nonneg (insert x Λ) s (chr_sp x)])]
  --> ⊢ Y.ex (insert x Λ) s f * … ≤ Y.ex (insert x Λ) s f + Y.ex (insert x Λ) s fun S => f S * sp S x
  linarith [Y.gks2 (insert x Λ) s hf (chr_sp x)]

variable [DecidableEq ι]

lemma Z_insert {s : Finset ι} {e : ι} (he : e ∉ s) (f : Finset V → ℝ) :
    Y.Z Λ (insert e s) f = Y.Z Λ s f + Y.t e * Y.Z Λ s fun S => f S * Y.χ e S := by
  simp only [Z, wt, prod_insert he, mul_sum, ← sum_add_distrib]
  --> ⊢ ∑ x ∈ Λ.powerset, f x * ((1 + Y.t e * Y.χ e x) * ∏ e ∈ s, (1 + Y.t e * Y.χ e x)) = ∑ x ∈ Λ.powerset, (f x * ∏ e ∈ s, (1 + Y.t e * Y.χ e x) + Y.t e * (f x * Y.χ e x * ∏ e ∈ s, (1 + Y.t e * Y.χ e x)))
  exact sum_congr rfl fun S _ => by ring

lemma ex_insert {s : Finset ι} {e : ι} (he : e ∉ s) (f : Finset V → ℝ) :
    Y.ex Λ (insert e s) f * (1 + Y.t e * Y.ex Λ s (Y.χ e)) =
      Y.ex Λ s f + Y.t e * Y.ex Λ s fun S => f S * Y.χ e S := by
  have h1 := (Y.Z_pos Λ s).ne'
  --> h1 : (Y.Z Λ s fun x => 1) ≠ 0
  have h2 := (Y.Z_pos Λ (insert e s)).ne'
  --> h2 : (Y.Z Λ (insert e s) fun x => 1) ≠ 0
  simp only [ex, Y.Z_insert Λ he, one_mul] at h2 ⊢
  --> h2 : ((Y.Z Λ s fun x => 1) + Y.t e * Y.Z Λ s fun S => Y.χ e S) ≠ 0
  --> ⊢ (Y.Z Λ s f + Y.t e * Y.Z Λ s fun S => f S * Y.χ e S) / ((Y.Z Λ s fun x => 1) + Y.t e * Y.Z Λ s fun S => Y.χ e S) * (1 + Y.t e * (Y.Z Λ s (Y.χ e) / Y.Z Λ s fun x => 1)) = (Y.Z Λ s f / Y.Z Λ s fun x => 1) + Y.t e * ((Y.Z Λ s fun S => f S * Y.χ e S) / Y.Z Λ s fun x => 1)
  field_simp

lemma ex_mono_bonds {s s' : Finset ι} (h : s ⊆ s') (hf : Chr f) : Y.ex Λ s f ≤ Y.ex Λ s' f := by
  refine (monotone_iff_forall_le_insert (f := fun s => Y.ex Λ s f)).2 (fun s e he => ?_) h
  --> h : s✝ ⊆ s';  e : ι;  he : e ∉ s  ⊢ Y.ex Λ s f ≤ Y.ex Λ (insert e s) f
  have h1 := mul_nonneg (Y.t0 e) (Y.ex_nonneg Λ s (Y.chr e))
  --> h1 : 0 ≤ Y.t e * Y.ex Λ s (Y.χ e)
  have h2 := mul_le_mul_of_nonneg_left (Y.gks2 Λ s hf (Y.chr e)) (Y.t0 e)
  --> h2 : Y.t e * (Y.ex Λ s f * Y.ex Λ s (Y.χ e)) ≤ Y.t e * Y.ex Λ s fun S => f S * Y.χ e S
  refine le_of_mul_le_mul_right (a := 1 + Y.t e * Y.ex Λ s (Y.χ e)) ?_ (by linarith)
  --> ⊢ Y.ex Λ s f * (1 + Y.t e * Y.ex Λ s (Y.χ e)) ≤ Y.ex Λ (insert e s) f * (1 + Y.t e * Y.ex Λ s (Y.χ e))
  rw [Y.ex_insert Λ he]; /-> ⊢ Y.ex Λ s f * (1 + Y.t e * Y.ex Λ s (Y.χ e)) ≤ Y.ex Λ s f + Y.t e * Y.ex Λ s fun S => f S * Y.χ e S -/ linarith

lemma ex_trivial_bonds {s s' : Finset ι} (h : s ⊆ s') (ht : ∀ e ∈ s', e ∉ s → ∀ S ⊆ Λ, Y.χ e S = 1)
    (f : Finset V → ℝ) : Y.ex Λ s' f = Y.ex Λ s f := by
  have e (f) : Y.Z Λ s' f = (∏ e ∈ s' \ s, (1 + Y.t e)) * Y.Z Λ s f := by
    rw [Z, Z, mul_sum]
    --> ⊢ ∑ S ∈ Λ.powerset, f S * Y.wt s' S = ∑ i ∈ Λ.powerset, (∏ e ∈ s' \ s, (1 + Y.t e)) * (f i * Y.wt s i)
    refine sum_congr rfl fun S hS => ?_
    --> S : Finset V;  hS : S ∈ Λ.powerset
    --> ⊢ f S * Y.wt s' S = (∏ e ∈ s' \ s, (1 + Y.t e)) * (f S * Y.wt s S)
    rw [wt, ← prod_sdiff h, mul_left_comm]
    --> ⊢ (∏ x ∈ s' \ s, (1 + Y.t x * Y.χ x S)) * (f S * ∏ x ∈ s, (1 + Y.t x * Y.χ x S)) = …
    congr 1
    --> ⊢ ∏ x ∈ s' \ s, (1 + Y.t x * Y.χ x S) = ∏ e ∈ s' \ s, (1 + Y.t e)
    exact prod_congr rfl fun e he => by
      --> e : ι;  he : e ∈ s' \ s  ⊢ 1 + Y.t e * Y.χ e S = 1 + Y.t e
      rw [ht e (mem_sdiff.1 he).1 (mem_sdiff.1 he).2 S (mem_powerset.1 hS), mul_one]
  rw [ex, e, e, mul_div_mul_left _ _ (prod_pos fun e _ => by linarith [Y.t0 e]).ne', ex]

end Sys

open Problem

def tt (β : ℝ) (i : Fin 3) : ℝ := Real.tanh (|β| * coupling i)

lemma coupling_pos (i : Fin 3) : 0 < coupling i := by fin_cases i <;> simp [coupling]

lemma tt_nonneg (β : ℝ) (i : Fin 3) : 0 ≤ tt β i := by
  have := coupling_pos i
  --> this : 0 < coupling i
  rw [tt, Real.tanh_eq_sinh_div_cosh]; /-> ⊢ 0 ≤ Real.sinh (|β| * coupling i) / Real.cosh (|β| * coupling i) -/ positivity

lemma tanh_exp (x : ℝ) : Real.tanh x = 1 - 2 / (Real.exp (2 * x) + 1) := by
  rw [Real.tanh_eq_sinh_div_cosh, Real.sinh_eq, Real.cosh_eq, Real.exp_neg, two_mul, Real.exp_add]
  field_simp; ring

/-- The nearest-neighbour model on `R³`. -/
def lat (R : Type) [CommRing R] [DecidableEq R] (β : ℝ) : Sys (Fin 3 → R) ((Fin 3 → R) × Fin 3) where
  t e := tt β e.2
  χ e S := sp S e.1 * sp S (e.1 + Pi.single e.2 1)
  t0 _ := tt_nonneg _ _
  t1 _ := Real.tanh_lt_one _
  chr _ := (chr_sp _).mul (chr_sp _)

lemma mem_box {n : ℕ} {x : Site} : x ∈ Problem.box n ↔ ∀ i, -(n : ℤ) ≤ x i ∧ x i ≤ n := by
  simp [Problem.box]

lemma box_succ (n : ℕ) : Problem.box n ⊆ Problem.box (n + 1) := fun x hx =>
  mem_box.2 fun i => by have := mem_box.1 hx i; /-> this : -↑n ≤ x i ∧ x i ≤ ↑n  ⊢ -↑(n + 1) ≤ x i ∧ x i ≤ ↑(n + 1) -/ omega

lemma box_add {n : ℕ} {x : Site} (hx : x ∈ Problem.box n) (i : Fin 3) :
    x + Pi.single i 1 ∈ Problem.box (n + 1) ∧ x - Pi.single i 1 ∈ Problem.box (n + 1) := by
  constructor <;> refine mem_box.2 fun j => ?_ <;> have := mem_box.1 hx j <;>
    simp only [Pi.add_apply, Pi.sub_apply, Pi.single_apply] <;> split_ifs <;> omega

lemma mag_eq {β : ℝ} (hβ : 0 ≤ β) (n : ℕ) :
    magnetisation β n = (lat ℤ β).ex (Problem.box n) (Problem.box (n + 1) ×ˢ univ) (sp · 0) := by
  have e (S) : weight β n S = (lat ℤ β).wt (Problem.box (n + 1) ×ˢ univ) S *
      ∏ e ∈ Problem.box (n + 1) ×ˢ univ, Real.cosh (β * coupling e.2) := by
    rw [Sys.wt, ← prod_mul_distrib, prod_product]
    --> ⊢ weight β n S = ∏ x ∈ Problem.box (n + 1), ∏ y, (1 + (lat ℤ β).t (x, y) * (lat ℤ β).χ (x, y) S) * Real.cosh (β * coupling (x, y).2)
    simp only [weight, mul_sum, Real.exp_sum]
    --> ⊢ ∏ x ∈ Problem.box (n + 1), ∏ x_1, Real.exp (β * (coupling x_1 * spin S x * spin S (x + Pi.single x_1 1))) = ∏ x ∈ Problem.box (n + 1), ∏ x_1, (1 + (lat ℤ β).t (x, x_1) * (lat ℤ β).χ (x, x_1) S) * Real.cosh (β * coupling x_1)
    refine prod_congr rfl fun x _ => prod_congr rfl fun i _ => ?_
    --> x : Site;  x✝¹ : x ∈ Problem.box (n + 1);  i : Fin 3;  x✝ : i ∈ univ
    --> ⊢ Real.exp (β * (coupling i * spin S x * spin S (x + Pi.single i 1))) = (1 + (lat ℤ β).t (x, i) * (lat ℤ β).χ (x, i) S) * Real.cosh (β * coupling i)
    rw [mul_assoc]
    --> ⊢ Real.exp (β * (coupling i * (spin S x * spin S (x + Pi.single i 1)))) = …
    change Real.exp (β * (coupling i * (lat ℤ β).χ (x, i) S)) = (1 + tt β i * _) * _
    --> ⊢ Real.exp (β * (coupling i * (lat ℤ β).χ (x, i) S)) = (1 + tt β i * (lat ℤ β).χ (x, i) S) * Real.cosh (β * coupling i)
    have := (Real.cosh_pos (β * coupling i)).ne'
    --> this : Real.cosh (β * coupling i) ≠ 0
    rcases ((lat ℤ β).chr (x, i)).pm S with h | h <;>
      simp [h, tt, abs_of_nonneg hβ, Real.tanh_eq_sinh_div_cosh, add_mul, this]
    --> h : (lat ℤ β).χ (x, i) S = -1
    --> ⊢ Real.exp (-(β * coupling i)) = Real.cosh (β * coupling i) + -Real.sinh (β * coupling i)
    rw [← Real.cosh_sub_sinh]; /-> ⊢ Real.cosh (β * coupling i) - Real.sinh (β * coupling i) = … -/ ring
  simp only [magnetisation, e, ← mul_assoc, ← sum_mul]
  --> ⊢ ((∑ i ∈ (Problem.box n).powerset, spin i 0 * (lat ℤ β).wt (Problem.box (n + 1) ×ˢ univ) i) * ∏ e ∈ Problem.box (n + 1) ×ˢ univ, Real.cosh (β * coupling e.2)) / ((∑ i ∈ (Problem.box n).powerset, (lat ℤ β).wt (Problem.box (n + 1) ×ˢ univ) i) * ∏ e ∈ Problem.box (n + 1) ×ˢ univ, Real.cosh (β * coupling e.2)) = …
  rw [mul_div_mul_right _ _ (prod_pos fun _ _ => Real.cosh_pos _).ne']
  --> ⊢ … / ∑ i ∈ (Problem.box n).powerset, … = …
  simp only [Sys.ex, Sys.Z, one_mul]; /-> ⊢ … = (∑ x ∈ (Problem.box n).powerset, sp x 0 * (lat ℤ β).wt (Problem.box (n + 1) ×ˢ univ) x) / ∑ x ∈ (Problem.box n).powerset, (lat ℤ β).wt (Problem.box (n + 1) ×ˢ univ) x -/ rfl

end
end Ising

end

section -- L.Step


/-! Removing the edges at a site one by one. -/

namespace Ising
open Finset
open Problem (Site)
noncomputable section

def step (d : ℕ) : Site := fun i => if d = 2 * i.1 then 1 else if d = 2 * i.1 + 1 then -1 else 0

def op (d : ℕ) : ℕ := d + 1 - 2 * (d % 2)

@[simp] lemma step_six : step 6 = 0 := by decide
lemma step_ne : ∀ d < 6, step d ≠ 0 := by decide
lemma step_eq : ∀ i : Fin 3, step (2 * i.1) = Pi.single i 1 ∧ step (2 * i.1 + 1) = -Pi.single i 1 := by
  decide

def edges (R : ℕ) (l : Site → ℕ) : Finset (Site × Fin 3) :=
  (Problem.box (R + 1) ×ˢ univ).filter fun e => l e.1 ≤ 2 * e.2.1 ∧ l (e.1 + Pi.single e.2 1) ≤ 2 * e.2.1 + 1

variable (β : ℝ) (R : ℕ)

def G2 (l : Site → ℕ) (x v : Site) : ℝ := (lat ℤ β).ex (Problem.box R) (edges R l) fun S => sp S x * sp S v

def G1 (l : Site → ℕ) (x : Site) : ℝ := (lat ℤ β).ex (Problem.box R) (edges R l) (sp · x)

def Val (φ : ℝ) (l : Site → ℕ) (ρ : Site → ℝ) (x : Site) : ℝ :=
  φ * G1 β R l x - ∑ v ∈ Problem.box R, ρ v * G2 β R l x v

lemma G2_nonneg (l x v) : 0 ≤ G2 β R l x v := Sys.ex_nonneg _ _ _ ((chr_sp _).mul (chr_sp _))
lemma G2_le (l x v) : G2 β R l x v ≤ 1 := Sys.ex_le_one _ _ _ ((chr_sp _).mul (chr_sp _))
@[simp] lemma G2_self (l x) : G2 β R l x x = 1 := by simp [G2]

lemma Val_succ (φ l ρ x) : Val β R (φ + 1) l ρ x ≤ Val β R φ l ρ x + 1 := by
  have : G1 β R l x ≤ 1 := Sys.ex_le_one _ _ _ (chr_sp _)
  unfold Val; /-> ⊢ (φ + 1) * G1 β R l x - ∑ v ∈ Problem.box R, ρ v * G2 β R l x v ≤ φ * G1 β R l x - ∑ v ∈ Problem.box R, ρ v * G2 β R l x v + 1 -/ linarith

variable {R} {x : Site} (hx : x ∈ Problem.box R)
include hx

lemma Val_zero (l) {ρ : Site → ℝ} (h : ∀ v, 0 ≤ ρ v) : Val β R 0 l ρ x ≤ -ρ x := by
  simpa [Val] using single_le_sum (f := fun v => ρ v * G2 β R l x v)
    (fun v _ => mul_nonneg (h v) (G2_nonneg ..)) hx

lemma Val_update (φ l ρ y μ) :
    Val β R φ l (Function.update ρ x μ) y = Val β R φ l ρ y - (μ - ρ x) * G2 β R l x y := by
  have this (v) : Function.update ρ x μ v = ρ v + if v = x then μ - ρ x else 0 := by
    by_cases h : v = x <;> simp [h]
  simp [Val, this, add_mul, sum_add_distrib, hx, show G2 β R l y x = G2 β R l x y by simp [G2, mul_comm]]
  --> ⊢ φ * G1 β R l y - (∑ x ∈ Problem.box R, ρ x * G2 β R l y x + (μ - ρ x) * G2 β R l x y) = φ * G1 β R l y - ∑ x ∈ Problem.box R, ρ x * G2 β R l y x - (μ - ρ x) * G2 β R l x y
  ring

lemma isolated {l : Site → ℕ} (h : ∀ d < 6, d < l x ∨ op d < l (x + step d)) :
    (∀ v ≠ x, G2 β R l x v = 0) ∧ ∀ φ ρ, Val β R φ l ρ x = -ρ x := by
  have k (f : Finset Site → ℝ) (hf : ∀ S, f (symmDiff S {x}) = -f S) :
      (lat ℤ β).ex (Problem.box R) (edges R l) f = 0 := by
    have w (S) : (lat ℤ β).wt (edges R l) (symmDiff S {x}) = (lat ℤ β).wt (edges R l) S := by
      refine prod_congr rfl fun ⟨y, i⟩ he => ?_
      --> x✝ : (Fin 3 → ℤ) × Fin 3;  y : Fin 3 → ℤ;  i : Fin 3;  he : (y, i) ∈ edges R l
      --> ⊢ 1 + (lat ℤ β).t (y, i) * (lat ℤ β).χ (y, i) (symmDiff S {x}) = 1 + (lat ℤ β).t (y, i) * (lat ℤ β).χ (y, i) S
      have he := (mem_filter.1 he).2
      --> he : l (y, i).1 ≤ 2 * ↑(y, i).2 ∧ l ((y, i).1 + Pi.single (y, i).2 1) ≤ 2 * ↑(y, i).2 + 1
      have a : y ≠ x := by
        rintro rfl
        --> hx : y ∈ Problem.box R;  h : ∀ d < 6, d < l y ∨ op d < l (y + step d)
        --> hf : ∀ (S : Finset Site), f (symmDiff S {y}) = -f S  ⊢ False
        have := h (2 * i.1) (by omega)
        --> this : 2 * ↑i < l y ∨ op (2 * ↑i) < l (y + step (2 * ↑i))
        simp only [step_eq, op] at this he; /-> he : l y ≤ 2 * ↑i ∧ l (y + Pi.single i 1) ≤ 2 * ↑i + 1;  this : 2 * ↑i < l y ∨ 2 * ↑i + 1 - 2 * (2 * ↑i % 2) < l (y + Pi.single i 1) -/ omega
      have b : y + Pi.single i 1 ≠ x := by
        rintro rfl
        --> hx : y + Pi.single i 1 ∈ Problem.box R
        --> h : ∀ d < 6, d < l (y + Pi.single i 1) ∨ op d < l (y + Pi.single i 1 + step d)
        --> hf : ∀ (S : Finset Site), f (symmDiff S {y + Pi.single i 1}) = -f S;  a : y ≠ y + Pi.single i 1
        --> ⊢ False
        have := h (2 * i.1 + 1) (by omega)
        --> this : 2 * ↑i + 1 < l (y + Pi.single i 1) ∨ op (2 * ↑i + 1) < l (y + Pi.single i 1 + step (2 * ↑i + 1))
        simp only [step_eq, op, add_neg_cancel_right] at this he; /-> he : l y ≤ 2 * ↑i ∧ l (y + Pi.single i 1) ≤ 2 * ↑i + 1;  this : 2 * ↑i + 1 < l (y + Pi.single i 1) ∨ 2 * ↑i + 1 + 1 - 2 * ((2 * ↑i + 1) % 2) < l y -/ omega
      simp only [lat, sp_symmDiff]
      --> ⊢ 1 + tt β i * (sp S y * sp {x} y * (sp S (y + Pi.single i 1) * sp {x} (y + Pi.single i 1))) = 1 + tt β i * (sp S y * sp S (y + Pi.single i 1))
      simp [sp, a, b]
    have := sum_flip (singleton_subset_iff.2 hx) fun S => f S * (lat ℤ β).wt (edges R l) S
    --> this : ∑ S ∈ (Problem.box R).powerset, f (symmDiff S {x}) * (lat ℤ β).wt (edges R l) (symmDiff S {x}) = ∑ S ∈ (Problem.box R).powerset, f S * (lat ℤ β).wt (edges R l) S
    simp only [hf, w, neg_mul, sum_neg_distrib] at this
    --> this : -∑ x ∈ (Problem.box R).powerset, f x * (lat ℤ β).wt (edges R l) x = …
    exact div_eq_zero_iff.2 (.inl (by unfold Sys.Z; /-> ⊢ ∑ S ∈ (Problem.box R).powerset, f S * (lat ℤ β).wt (edges R l) S = 0 -/ linarith))
  have a (v) (hv : v ≠ x) : G2 β R l x v = 0 := k _ fun S => by
    --> v : Site;  hv : v ≠ x;  S : Finset Site
    --> ⊢ sp (symmDiff S {x}) x * sp (symmDiff S {x}) v = -(sp S x * sp S v)
    simp [sp_symmDiff, show sp {x} x = -1 by simp [sp], show sp {x} v = 1 by simp [sp, hv]]
  have b : G1 β R l x = 0 := k _ fun S => by simp [sp_symmDiff, show sp {x} x = -1 by simp [sp]]
  refine ⟨a, fun φ ρ => ?_⟩
  --> φ : ℝ;  ρ : Site → ℝ
  rw [Val, b, sum_eq_single_of_mem x hx fun v _ hv => by simp [a v hv]]; /-> ⊢ φ * 0 - ρ x * G2 β R l x x = -ρ x -/ simp

lemma edges_succ (l : Site → ℕ) (d : ℕ) (i : Fin 3) (hi : d / 2 = i) (e) :
    e ∈ edges R (Function.update l x d) ↔ e = (if d = 2 * i.1 then x else x - Pi.single i 1, i) ∧
      l (x + step d) ≤ op d ∨ e ∈ edges R (Function.update l x (d + 1)) := by
  obtain ⟨y, j⟩ := e
  --> y : Site;  j : Fin 3
  --> ⊢ (y, j) ∈ edges R (Function.update l x d) ↔ (y, j) = … ∧ l (x + step d) ≤ op d ∨ (y, j) ∈ …
  have h1 := box_succ R hx
  --> h1 : x ∈ Problem.box (R + 1)
  have h2 := (box_add hx j).2
  --> h2 : x - Pi.single j 1 ∈ Problem.box (R + 1)
  obtain rfl | rfl : d = 2 * i.1 ∨ d = 2 * i.1 + 1 := by omega
  --> ⊢ (y, j) ∈ edges R (Function.update l x (2 * ↑i)) ↔ (y, j) = (if 2 * ↑i = 2 * ↑i then x else x - Pi.single i 1, i) ∧ l (x + step (2 * ↑i)) ≤ op (2 * ↑i) ∨ (y, j) ∈ edges R (Function.update l x (2 * ↑i + 1))
  all_goals
    by_cases c : j = i
    · subst c
      by_cases a : y = x
      · subst a; simp [edges, step_eq, op, h1, eq_sub_iff_add_eq]
      by_cases b : y = x - Pi.single j 1
      · subst b; simp [edges, step_eq, op, h2, ← sub_eq_add_neg]
      · simp [edges, a, b, mt eq_sub_of_add_eq b]
    · simp only [edges, mem_filter, Prod.mk.injEq, c, and_false, false_and, false_or, Function.update_apply]
      refine and_congr_right fun _ => ?_
      split_ifs <;> omega

lemma Val_absent {l : Site → ℕ} {d} (hd : d < 6) (h : op d < l (x + step d)) (φ ρ) :
    Val β R φ (Function.update l x d) ρ x = Val β R φ (Function.update l x (d + 1)) ρ x := by
  have : edges R (Function.update l x d) = edges R (Function.update l x (d + 1)) := by
    ext e; /-> e : Site × Fin 3  ⊢ e ∈ edges R (Function.update l x d) ↔ e ∈ edges R (Function.update l x (d + 1)) -/ simp [edges_succ hx l d ⟨d / 2, by omega⟩ rfl, h.not_ge]
  simp only [Val, G1, G2, this]

lemma Val_present {l : Site → ℕ} {d} (i : Fin 3) (hi : d / 2 = i.1) (h : l (x + step d) ≤ op d) (φ ρ) :
    Val β R φ (Function.update l x d) ρ x * (1 + tt β i * G2 β R (Function.update l x (d + 1)) x (x + step d)) =
      Val β R φ (Function.update l x (d + 1)) ρ x +
        tt β i * Val β R φ (Function.update l x (d + 1)) ρ (x + step d) := by
  let e : Site × Fin 3 := (if d = 2 * i.1 then x else x - Pi.single i 1, i)
  have a : edges R (Function.update l x d) = insert e (edges R (Function.update l x (d + 1))) := by
    ext f; /-> f : Site × Fin 3  ⊢ f ∈ edges R (Function.update l x d) ↔ f ∈ insert e (edges R (Function.update l x (d + 1))) -/ simp [edges_succ hx l d i hi, h, e]
  have b : e ∉ edges R (Function.update l x (d + 1)) ∧ (lat ℤ β).χ e = fun S => sp S x * sp S (x + step d) := by
    obtain rfl | rfl : d = 2 * i.1 ∨ d = 2 * i.1 + 1 := by omega
    --> ⊢ e ∉ edges R (Function.update l x (2 * ↑i + 1)) ∧ (lat ℤ β).χ e = fun S => sp S x * sp S (x + step (2 * ↑i))
    · simp [e, edges, lat, step_eq]
    --> ⊢ e ∉ edges R (Function.update l x (2 * ↑i + 1 + 1)) ∧ (lat ℤ β).χ e = fun S => sp S x * sp S (x + step (2 * ↑i + 1))
    · simp [e, edges, lat, step_eq, ← sub_eq_add_neg, mul_comm (sp _ x)]
  have c := (lat ℤ β).ex_insert (Problem.box R) b.1
  --> c : ∀ (f : Finset (Fin 3 → ℤ) → ℝ), (lat ℤ β).ex (Problem.box R) (insert e (edges R (Function.update l x (d + 1)))) f * (1 + (lat ℤ β).t e * (lat ℤ β).ex (Problem.box R) (edges R (Function.update l x (d + 1))) ((lat ℤ β).χ e)) = (lat ℤ β).ex (Problem.box R) (edges R (Function.update l x (d + 1))) f + (lat ℤ β).t e * (lat ℤ β).ex (Problem.box R) (edges R (Function.update l x (d + 1))) fun S => f S * (lat ℤ β).χ e S
  rw [← a, b.2, show (lat ℤ β).t e = tt β i from rfl] at c
  --> c : ∀ (f : Finset (Fin 3 → ℤ) → ℝ), (lat ℤ β).ex (Problem.box R) (edges R (Function.update l x d)) f * (1 + tt β i * (lat ℤ β).ex (Problem.box R) … fun S => sp S x * sp S (x + step d)) = … + tt β i * (lat ℤ β).ex (Problem.box R) … fun S => f S * (fun S => sp S x * sp S (x + step d)) S
  have u (S : Finset Site) (r : ℝ) : sp S x * (sp S x * r) = r := by simp [← mul_assoc]
  have w (S : Finset Site) (r q : ℝ) : sp S x * (q * (sp S x * r)) = r * q := by
    rw [mul_left_comm, u, mul_comm]
  simp only [Val, G1, G2, sub_mul, sum_mul, mul_assoc, c, u, w]
  simp only [mul_add, sum_add_distrib, mul_left_comm _ (tt β i), ← mul_sum]
  ring

end
end Ising

end

section -- L.Mono


/-! The magnetisation increases with β. -/

namespace Ising
open Finset

lemma exp_pm {χ : ℝ} (h : χ = 1 ∨ χ = -1) (K : ℝ) : Real.exp (K * χ) = (1 + Real.tanh K * χ) * Real.cosh K := by
  have := (Real.cosh_pos K).ne'
  --> this : Real.cosh K ≠ 0
  rcases h with h | h <;> simp [h, Real.tanh_eq_sinh_div_cosh, add_mul, this]
  --> h : χ = -1  ⊢ Real.exp (-K) = Real.cosh K + -Real.sinh K
  rw [← Real.cosh_sub_sinh]; /-> ⊢ Real.cosh K - Real.sinh K = Real.cosh K + -Real.sinh K -/ ring

lemma weight_eq {β : ℝ} (hβ : 0 ≤ β) (n : ℕ) : ∃ c ≠ 0, ∀ S,
    Problem.weight β n S = (lat ℤ β).wt (Problem.box (n + 1) ×ˢ univ) S * c := by
  refine ⟨∏ e ∈ Problem.box (n + 1) ×ˢ univ, Real.cosh (β * Problem.coupling e.2),
    (prod_pos fun _ _ => Real.cosh_pos _).ne', fun S => ?_⟩
  --> S : Finset Problem.Site
  --> ⊢ Problem.weight β n S = … * ∏ e ∈ Problem.box (n + 1) ×ˢ univ, Real.cosh (β * Problem.coupling e.2)
  rw [Sys.wt, ← prod_mul_distrib, prod_product]
  --> ⊢ Problem.weight β n S = ∏ x ∈ Problem.box (n + 1), ∏ y, (1 + (lat ℤ β).t (x, y) * (lat ℤ β).χ (x, y) S) * Real.cosh (β * Problem.coupling (x, y).2)
  simp only [Problem.weight, mul_sum, Real.exp_sum]
  --> ⊢ ∏ x ∈ Problem.box (n + 1), ∏ x_1, Real.exp (β * (Problem.coupling x_1 * Problem.spin S x * Problem.spin S (x + Pi.single x_1 1))) = ∏ x ∈ Problem.box (n + 1), ∏ x_1, (1 + (lat ℤ β).t (x, x_1) * (lat ℤ β).χ (x, x_1) S) * Real.cosh (β * Problem.coupling x_1)
  refine prod_congr rfl fun x _ => prod_congr rfl fun i _ => ?_
  --> x : Problem.Site;  x✝¹ : x ∈ Problem.box (n + 1);  i : Fin 3;  x✝ : i ∈ univ
  --> ⊢ Real.exp (β * (Problem.coupling i * Problem.spin S x * Problem.spin S (x + Pi.single i 1))) = (1 + (lat ℤ β).t (x, i) * (lat ℤ β).χ (x, i) S) * Real.cosh (β * Problem.coupling i)
  simpa only [lat, tt, abs_of_nonneg hβ, mul_assoc, show Problem.spin = sp from rfl] using
    exp_pm (((lat ℤ β).chr (x, i)).pm S) (β * Problem.coupling i)

lemma mag_mono {a b : ℝ} (ha : 0 ≤ a) (h : a ≤ b) (n) :
    Problem.magnetisation a n ≤ Problem.magnetisation b n := by
  let Y : Sys Problem.Site (Bool × Problem.Site × Fin 3) :=
    ⟨fun e => (lat ℤ (if e.1 then a else b - a)).t e.2, fun e => (lat ℤ (if e.1 then a else b - a)).χ e.2,
      fun _ => Sys.t0 _ _, fun _ => Sys.t1 _ _, fun _ => Sys.chr _ _⟩
  have k (β s c) (hc : c ≠ 0) (e : ∀ S, Problem.weight β n S = Y.wt s S * c) :
      Problem.magnetisation β n = Y.ex (Problem.box n) s (sp · 0) := by
    simp only [Problem.magnetisation, e, ← mul_assoc, ← sum_mul]
    --> ⊢ (∑ i ∈ (Problem.box n).powerset, Problem.spin i 0 * Y.wt s i) * c / ((∑ i ∈ (Problem.box n).powerset, Y.wt s i) * c) = …
    rw [mul_div_mul_right _ _ hc]
    --> ⊢ … / ∑ i ∈ (Problem.box n).powerset, Y.wt s i = …
    simp only [Sys.ex, Sys.Z, one_mul]; /-> ⊢ … = (∑ x ∈ (Problem.box n).powerset, sp x 0 * Y.wt s x) / ∑ i ∈ (Problem.box n).powerset, Y.wt s i -/ rfl
  have w (T s S) : Y.wt (T ×ˢ s) S = ∏ t ∈ T, (lat ℤ (if t then a else b - a)).wt s S := prod_product ..
  obtain ⟨c, c0, hc⟩ := weight_eq ha n
  --> c : ℝ;  c0 : c ≠ 0
  --> hc : ∀ (S : Finset Problem.Site), Problem.weight a n S = (lat ℤ a).wt (Problem.box (n + 1) ×ˢ univ) S * c
  obtain ⟨d, d0, hd⟩ := weight_eq (sub_nonneg.2 h) n
  --> d : ℝ;  d0 : d ≠ 0
  --> hd : ∀ (S : Finset Problem.Site), Problem.weight (b - a) n S = (lat ℤ (b - a)).wt (Problem.box (n + 1) ×ˢ univ) S * d
  generalize Problem.box (n + 1) ×ˢ (univ : Finset (Fin 3)) = s at hc hd
  --> s : Finset (Problem.Site × Fin 3)
  --> hc : ∀ (S : Finset Problem.Site), Problem.weight a n S = (lat ℤ a).wt s S * c
  --> hd : ∀ (S : Finset Problem.Site), Problem.weight (b - a) n S = (lat ℤ (b - a)).wt s S * d
  rw [k a ({true} ×ˢ s) c c0 fun S => by rw [w, hc]; simp, k b (univ ×ˢ s) _ (mul_ne_zero c0 d0) fun S => ?_]
  --> ⊢ (Y.ex (Problem.box n) ({true} ×ˢ s) fun x => sp x 0) ≤ Y.ex (Problem.box n) (univ ×ˢ s) fun x => sp x 0
  · exact Y.ex_mono_bonds _ (product_subset_product_left (subset_univ _)) (chr_sp _)
  --> S : Finset Problem.Site  ⊢ Problem.weight b n S = Y.wt (univ ×ˢ s) S * (c * d)
  · have : Problem.weight b n S = Problem.weight a n S * Problem.weight (b - a) n S := by
      simp only [Problem.weight, ← Real.exp_add, ← add_mul, add_sub_cancel]
    rw [this, w, hc, hd]; simp; /-> ⊢ (lat ℤ a).wt s S * c * ((lat ℤ (b - a)).wt s S * d) = (lat ℤ a).wt s S * (lat ℤ (b - a)).wt s S * (c * d) -/ ring

end Ising

end

section -- L.Main




/-! The automaton's tables bound the magnetisation in every graph that fits a state. -/

namespace Ising
open Finset
open Problem (Site)
open Numerics (N ln lt U fl tl wit known nx gam grec av A M gm own)
noncomputable section

def beta : ℝ := Numerics.bnum / 1000000

lemma beta_nonneg : 0 ≤ beta := by unfold beta; /-> ⊢ 0 ≤ ↑Numerics.bnum / 1000000 -/ positivity

lemma th_eq (i : Fin 3) : Numerics.th i = tt beta i := by
  rw [Numerics.th, tt, tanh_exp, abs_of_nonneg beta_nonneg, beta]
  --> ⊢ 1 - 2 / (Real.exp (↑Numerics.bnum / 1000000 * ↑(4 - ↑i) / 2) + 1) = 1 - 2 / (Real.exp (2 * (↑Numerics.bnum / 1000000 * Problem.coupling i)) + 1)
  congr 4
  --> ⊢ ↑Numerics.bnum / 1000000 * ↑(4 - ↑i) / 2 = 2 * (↑Numerics.bnum / 1000000 * Problem.coupling i)
  fin_cases i <;> simp [Problem.coupling] <;> ring

def pos (s j : ℕ) : Site := ∑ i ∈ range (j + 1), step (lt s i)

structure Fits (s : ℕ) (l : Site → ℕ) (ρ : Site → ℝ) (x : Site) (r : ℕ → ℝ) : Prop where
  floor : ∀ v, l v ≤ 6 ∧ (fl (l v) : ℝ) ≤ ρ v
  rate : ∀ j < ln s, lt s j < 6 ∧ 0 ≤ r j ∧ r j ≤ U (lt s j)
  site : ∀ j < ln s, (∀ i < j, pos s i ≠ pos s j) → l (x - pos s j) = lt s j + 1 ∧ r j ≤ ρ (x - pos s j)

lemma dk_eq (d) (hd : d ≤ 6) : (Numerics.dk d : ℤ) = 4096 + step d 0 + 64 * step d 1 + 4096 * step d 2 ∧
    -1 ≤ step d 0 ∧ step d 0 ≤ 1 ∧ -1 ≤ step d 1 ∧ step d 1 ≤ 1 := by
  interval_cases d <;> simp [Numerics.dk, step]

lemma key_iff (f : ℕ → ℕ) (n d) (hn : n ≤ 16) (hd : d ≤ 6) (h : ∀ i < n, f i < 6) :
    ∑ i ∈ range n, Numerics.dk (f i) + Numerics.dk d = 4096 * (n + 1) ↔
      ∑ i ∈ range n, step (f i) = -step d := by
  have : ∀ k p, k = ∑ i ∈ range n, Numerics.dk (f i) → p = ∑ i ∈ range n, step (f i) →
      (k : ℤ) = 4096 * n + p 0 + 64 * p 1 + 4096 * p 2 ∧ -n ≤ p 0 ∧ p 0 ≤ n ∧ -n ≤ p 1 ∧ p 1 ≤ n := by
    induction n with
    --> hn : 0 ≤ 16;  h : ∀ i < 0, f i < 6
    --> ⊢ ∀ (k : ℕ) (p : Site), k = ∑ i ∈ range 0, Numerics.dk (f i) → p = ∑ i ∈ range 0, step (f i) → ↑k = 4096 * ↑0 + p 0 + 64 * p 1 + 4096 * p 2 ∧ -↑0 ≤ p 0 ∧ p 0 ≤ ↑0 ∧ -↑0 ≤ p 1 ∧ p 1 ≤ ↑0
    | zero => simp +contextual
    | succ n ih =>
      --> ih : n ≤ 16 → (∀ i < n, f i < 6) → ∀ (k : ℕ) (p : Site), k = ∑ i ∈ range n, Numerics.dk (f i) → p = ∑ i ∈ range n, step (f i) → ↑k = 4096 * ↑n + p 0 + 64 * p 1 + 4096 * p 2 ∧ -↑n ≤ p 0 ∧ p 0 ≤ ↑n ∧ -↑n ≤ p 1 ∧ p 1 ≤ ↑n
      --> hn : n + 1 ≤ 16;  h : ∀ i < n + 1, f i < 6
      --> ⊢ ∀ (k : ℕ) (p : Site), k = ∑ i ∈ range (n + 1), Numerics.dk (f i) → p = ∑ i ∈ range (n + 1), step (f i) → ↑k = 4096 * ↑(n + 1) + p 0 + 64 * p 1 + 4096 * p 2 ∧ -↑(n + 1) ≤ p 0 ∧ p 0 ≤ ↑(n + 1) ∧ -↑(n + 1) ≤ p 1 ∧ p 1 ≤ ↑(n + 1)
      rintro _ _ rfl rfl
      --> ⊢ ↑(∑ i ∈ range (n + 1), Numerics.dk (f i)) = 4096 * ↑(n + 1) + (∑ i ∈ range (n + 1), step (f i)) 0 + 64 * (∑ i ∈ range (n + 1), step (f i)) 1 + 4096 * (∑ i ∈ range (n + 1), step (f i)) 2 ∧ -↑(n + 1) ≤ (∑ i ∈ range (n + 1), step (f i)) 0 ∧ (∑ i ∈ range (n + 1), step (f i)) 0 ≤ ↑(n + 1) ∧ -↑(n + 1) ≤ (∑ i ∈ range (n + 1), step (f i)) 1 ∧ (∑ i ∈ range (n + 1), step (f i)) 1 ≤ ↑(n + 1)
      have := ih (by omega) (fun i hi => h i (by omega)) _ _ rfl rfl
      --> this : ↑(∑ i ∈ range n, Numerics.dk (f i)) = 4096 * ↑n + (∑ i ∈ range n, step (f i)) 0 + 64 * (∑ i ∈ range n, step (f i)) 1 + 4096 * (∑ i ∈ range n, step (f i)) 2 ∧ -↑n ≤ (∑ i ∈ range n, step (f i)) 0 ∧ (∑ i ∈ range n, step (f i)) 0 ≤ ↑n ∧ -↑n ≤ (∑ i ∈ range n, step (f i)) 1 ∧ (∑ i ∈ range n, step (f i)) 1 ≤ ↑n
      have := dk_eq _ (h n (by omega)).le
      --> this : ↑(Numerics.dk (f n)) = 4096 + step (f n) 0 + 64 * step (f n) 1 + 4096 * step (f n) 2 ∧ -1 ≤ step (f n) 0 ∧ step (f n) 0 ≤ 1 ∧ -1 ≤ step (f n) 1 ∧ step (f n) 1 ≤ 1
      simp only [sum_range_succ, Pi.add_apply]; omega
  have a := this _ _ rfl rfl
  --> a : ↑(∑ i ∈ range n, Numerics.dk (f i)) = 4096 * ↑n + (∑ i ∈ range n, step (f i)) 0 + 64 * (∑ i ∈ range n, step (f i)) 1 + 4096 * (∑ i ∈ range n, step (f i)) 2 ∧ -↑n ≤ (∑ i ∈ range n, step (f i)) 0 ∧ (∑ i ∈ range n, step (f i)) 0 ≤ ↑n ∧ -↑n ≤ (∑ i ∈ range n, step (f i)) 1 ∧ (∑ i ∈ range n, step (f i)) 1 ≤ ↑n
  have b := dk_eq d hd
  --> b : ↑(Numerics.dk d) = 4096 + step d 0 + 64 * step d 1 + 4096 * step d 2 ∧ -1 ≤ step d 0 ∧ step d 0 ≤ 1 ∧ -1 ≤ step d 1 ∧ step d 1 ≤ 1
  generalize ∑ i ∈ range n, step (f i) = p at a ⊢
  --> p : Site
  --> a : ↑(∑ i ∈ range n, Numerics.dk (f i)) = 4096 * ↑n + p 0 + 64 * p 1 + 4096 * p 2 ∧ -↑n ≤ p 0 ∧ p 0 ≤ ↑n ∧ -↑n ≤ p 1 ∧ p 1 ≤ ↑n
  --> ⊢ ∑ i ∈ range n, Numerics.dk (f i) + Numerics.dk d = 4096 * (n + 1) ↔ p = -step d
  generalize ∑ i ∈ range n, Numerics.dk (f i) = k at a ⊢
  --> k : ℕ;  a : ↑k = 4096 * ↑n + p 0 + 64 * p 1 + 4096 * p 2 ∧ -↑n ≤ p 0 ∧ p 0 ≤ ↑n ∧ -↑n ≤ p 1 ∧ p 1 ≤ ↑n
  --> ⊢ k + Numerics.dk d = 4096 * (n + 1) ↔ p = -step d
  simp [funext_iff, Fin.forall_fin_succ]; /-> ⊢ k + Numerics.dk d = 4096 * (n + 1) ↔ p 0 = -step d 0 ∧ p 1 = -step d 1 ∧ p 2 = -step d 2 -/ omega

lemma first_spec (s d) (P : ℕ → Prop) (n)
    (h : ∀ j < n, Numerics.pk s j + Numerics.dk d = 4096 * (j + 1 + 1) ↔ P j) :
    (Numerics.first s d n = 0 ∧ ∀ i < n, ¬ P i) ∨ ∃ j < n, Numerics.first s d n = j + 1 ∧ P j ∧ ∀ i < j, ¬ P i := by
  induction n with
  --> h : ∀ j < 0, Numerics.pk s j + Numerics.dk d = 4096 * (j + 1 + 1) ↔ P j
  --> ⊢ (Numerics.first s d 0 = 0 ∧ ∀ i < 0, ¬P i) ∨ ∃ j < 0, Numerics.first s d 0 = j + 1 ∧ P j ∧ ∀ i < j, ¬P i
  | zero => rw [Numerics.first]; /-> ⊢ ((if 0 = 0 then 0 else Numerics.pick s d 0 (Numerics.first s d (0 - 1))) = 0 ∧ ∀ i < 0, ¬P i) ∨ ∃ j < 0, (if 0 = 0 then 0 else Numerics.pick s d 0 (Numerics.first s d (0 - 1))) = j + 1 ∧ P j ∧ ∀ i < j, ¬P i -/ simp
  | succ n ih =>
    --> ih : (∀ j < n, Numerics.pk s j + Numerics.dk d = 4096 * (j + 1 + 1) ↔ P j) → (Numerics.first s d n = 0 ∧ ∀ i < n, ¬P i) ∨ ∃ j < n, Numerics.first s d n = j + 1 ∧ P j ∧ ∀ i < j, ¬P i
    --> h : ∀ j < n + 1, Numerics.pk s j + Numerics.dk d = 4096 * (j + 1 + 1) ↔ P j
    --> ⊢ (Numerics.first s d (n + 1) = 0 ∧ ∀ i < n + 1, ¬P i) ∨ ∃ j < n + 1, Numerics.first s d (n + 1) = j + 1 ∧ P j ∧ ∀ i < j, ¬P i
    rw [Numerics.first]
    --> ⊢ ((if n + 1 = 0 then 0 else Numerics.pick s d (n + 1) (Numerics.first s d (n + 1 - 1))) = 0 ∧ ∀ i < n + 1, ¬P i) ∨ ∃ j < n + 1, (if n + 1 = 0 then 0 else Numerics.pick s d (n + 1) (Numerics.first s d (n + 1 - 1))) = j + 1 ∧ P j ∧ ∀ i < j, ¬P i
    simp only [Nat.succ_ne_zero, if_false, Nat.add_sub_cancel, Numerics.pick]
    --> ⊢ ((if n + 1 ≠ 0 ∧ Numerics.first s d n = 0 ∧ Numerics.pk s n + Numerics.dk d = 4096 * (n + 1 + 1) then n + 1 else Numerics.first s d n) = 0 ∧ ∀ i < n + 1, ¬P i) ∨ ∃ j < n + 1, (if n + 1 ≠ 0 ∧ Numerics.first s d n = 0 ∧ Numerics.pk s n + Numerics.dk d = 4096 * (n + 1 + 1) then n + 1 else Numerics.first s d n) = j + 1 ∧ P j ∧ ∀ i < j, ¬P i
    obtain ⟨a, b⟩ | ⟨j, hj, a, b⟩ := ih fun j hj => h j (by omega)
    --> a : Numerics.first s d n = 0;  b : ∀ i < n, ¬P i
    · have := h n (by omega)
      --> this : Numerics.pk s n + Numerics.dk d = 4096 * (n + 1 + 1) ↔ P n
      split_ifs with c
      --> c : n + 1 ≠ 0 ∧ Numerics.first s d n = 0 ∧ Numerics.pk s n + Numerics.dk d = 4096 * (n + 1 + 1)
      --> ⊢ (False ∧ ∀ i < n + 1, ¬P i) ∨ ∃ j < n + 1, n + 1 = j + 1 ∧ P j ∧ ∀ i < j, ¬P i
      · exact .inr ⟨n, by omega, rfl, this.1 c.2.2, b⟩
      --> c : ¬(n + 1 ≠ 0 ∧ Numerics.first s d n = 0 ∧ Numerics.pk s n + Numerics.dk d = 4096 * (n + 1 + 1))
      --> ⊢ (Numerics.first s d n = 0 ∧ ∀ i < n + 1, ¬P i) ∨ ∃ j < n + 1, Numerics.first s d n = j + 1 ∧ P j ∧ ∀ i < j, ¬P i
      · exact .inl ⟨a, Nat.forall_lt_succ_right.2 ⟨b, fun p => c ⟨by omega, a, this.2 p⟩⟩⟩
    --> j : ℕ;  hj : j < n;  a : Numerics.first s d n = j + 1;  b : P j ∧ ∀ i < j, ¬P i
    · exact .inr ⟨j, by omega, by simp [a], b⟩

def dot (s : ℕ) (r : ℕ → ℝ) (g : ℕ → ℕ) : ℝ := ∑ j ∈ range (ln s), r j * (g j / 1048576)

def nom (s : ℕ) (r : ℕ → ℝ) (d : ℕ) : ℝ := A s d - dot s r (grec s · (6 - d))

lemma grec_eq (s j) {d} (hd : d < 6) : grec s j (6 - d) = Numerics.gstep s d j (grec s j (6 - (d + 1))) := by
  rw [grec, if_neg (by omega), Nat.sub_sub_self hd.le, Nat.sub_sub]

namespace Fits
variable {s l ρ x r} (H : Fits s l ρ x r)
include H

lemma witness (hs : ln s ≤ 16) (d) (hd : d ≤ 6) : wit s d = 0 ∧ known s d = 0 ∨
    ∃ j < ln s, wit s d = j + 1 ∧ l (x + step d) = known s d ∧ r j ≤ ρ (x + step d) := by
  unfold known wit
  --> ⊢ Numerics.first s d (ln s) = 0 ∧ (if Numerics.first s d (ln s) = 0 then 0 else lt s (Numerics.first s d (ln s) - 1) + 1) = 0 ∨ ∃ j < ln s, Numerics.first s d (ln s) = j + 1 ∧ (l (x + step d) = if Numerics.first s d (ln s) = 0 then 0 else lt s (Numerics.first s d (ln s) - 1) + 1) ∧ r j ≤ ρ (x + step d)
  obtain ⟨a, -⟩ | ⟨j, hj, a, b, c⟩ := first_spec s d (pos s · = -step d) (ln s) fun j hj =>
    key_iff (lt s) (j + 1) d (by omega) hd fun i hi => (H.rate i (by omega)).1
  --> a : Numerics.first s d (ln s) = 0
  · simp [a]
  --> j : ℕ;  hj : j < ln s;  a : Numerics.first s d (ln s) = j + 1;  b : pos s j = -step d
  --> c : ∀ i < j, ¬pos s i = -step d
  · exact .inr ⟨j, hj, a, by simpa [a, b] using H.site j hj (b ▸ c)⟩

lemma dot_nonneg (g) : 0 ≤ dot s r g :=
  sum_nonneg fun j hj => mul_nonneg (H.rate j (mem_range.1 hj)).2.1 (by positivity)

lemma dot_le {f g h : ℕ → ℕ} {a b : ℝ} (e : ∀ j < ln s, a * f j ≤ g j + b * h j) :
    a * dot s r f ≤ dot s r g + b * dot s r h := by
  simp only [dot, mul_sum, ← sum_add_distrib]
  --> ⊢ ∑ i ∈ range (ln s), a * (r i * (↑(f i) / 1048576)) ≤ ∑ x ∈ range (ln s), (r x * (↑(g x) / 1048576) + b * (r x * (↑(h x) / 1048576)))
  refine sum_le_sum fun j hj => ?_
  --> j : ℕ;  hj : j ∈ range (ln s)
  --> ⊢ a * (r j * (↑(f j) / 1048576)) ≤ r j * (↑(g j) / 1048576) + b * (r j * (↑(h j) / 1048576))
  linarith [mul_le_mul_of_nonneg_left (e j (mem_range.1 hj)) (H.rate j (mem_range.1 hj)).2.1]

lemma dot_add {f g h : ℕ → ℕ} (e : ∀ j < ln s, f j ≤ g j + h j) : dot s r f ≤ dot s r g + dot s r h := by
  simpa using H.dot_le (f := f) (g := g) (h := h) (a := 1) (b := 1) fun j hj => by
    --> j : ℕ;  hj : j < ln s  ⊢ 1 * ↑(f j) ≤ ↑(g j) + 1 * ↑(h j)
    simp only [one_mul]; /-> ⊢ ↑(f j) ≤ ↑(g j) + ↑(h j) -/ exact_mod_cast e j hj

lemma dot_ub (g) : dot s r g ≤ ((∑ j ∈ range (ln s), U (lt s j) * g j + 1048575) / 1048576 : ℕ) := by
  have this (k : ℕ) : (k : ℝ) / 1048576 ≤ ((k + 1048575) / 1048576 : ℕ) := by
    rw [div_le_iff₀ (by norm_num)]; norm_cast; /-> ⊢ k ≤ (k + 1048575) / 1048576 * 1048576 -/ omega
  refine le_trans ?_ (this _)
  --> ⊢ dot s r g ≤ ↑(∑ j ∈ range (ln s), U (lt s j) * g j) / 1048576
  push_cast
  --> ⊢ dot s r g ≤ (∑ x ∈ range (ln s), ↑(U (lt s x)) * ↑(g x)) / 1048576
  simp only [sum_div, mul_div_assoc]
  --> ⊢ dot s r g ≤ ∑ x ∈ range (ln s), ↑(U (lt s x)) * (↑(g x) / 1048576)
  exact sum_le_sum fun j hj => by grw [(H.rate j (mem_range.1 hj)).2.2]

lemma nonneg (v) : 0 ≤ ρ v := (Nat.cast_nonneg _).trans (H.floor v).2

lemma self (hs : ln s ≤ 16) : wit s 6 = 0 ∧ dot s r (own s) = 0 ∨
    wit s 6 ≠ 0 ∧ l x = known s 6 ∧ dot s r (own s) ≤ ρ x := by
  obtain ⟨a, -⟩ | ⟨j, hj, a, b⟩ := H.witness hs 6 le_rfl
  --> a : wit s 6 = 0
  · simp [dot, own, a]
  --> j : ℕ;  hj : j < ln s;  a : wit s 6 = j + 1;  b : l (x + step 6) = known s 6 ∧ r j ≤ ρ (x + step 6)
  · simpa [dot, own, a, ite_div, hj] using b

lemma gap {d} (hd : d < 6) : nom s r (d + 1) + A s d ≤ nom s r d + A s (d + 1) + Numerics.Y s d := by
  simp only [nom, grec_eq s _ hd, Numerics.Y]
  --> ⊢ (↑(A s (d + 1)) - dot s r fun x => grec s x (6 - (d + 1))) + ↑(A s d) ≤ (↑(A s d) - dot s r fun x => Numerics.gstep s d x (grec s x (6 - (d + 1)))) + ↑(A s (d + 1)) + ↑(if nx s d = 0 then 0 else (∑ j ∈ range (ln s), U (lt s j) * Numerics.rise s d j (grec s j (5 - d)) + 1048575) / 1048576)
  split_ifs with h
  --> h : nx s d = 0
  --> ⊢ (↑(A s (d + 1)) - dot s r fun x => grec s x (6 - (d + 1))) + ↑(A s d) ≤ (↑(A s d) - dot s r fun x => Numerics.gstep s d x (grec s x (6 - (d + 1)))) + ↑(A s (d + 1)) + ↑0
  · simp only [Numerics.gstep, h, if_true]; push_cast; /-> ⊢ (↑(A s (d + 1)) - dot s r fun x => grec s x (5 - d)) + ↑(A s d) ≤ (↑(A s d) - dot s r fun x => grec s x (5 - d)) + ↑(A s (d + 1)) + 0 -/ linarith
  --> h : ¬nx s d = 0  ⊢ … ≤ … + ↑(… / 1048576)
  · rw [show 6 - (d + 1) = 5 - d by omega]
    --> ⊢ (↑(A s (d + 1)) - dot s r fun x => grec s x (5 - d)) + ↑(A s d) ≤ (↑(A s d) - dot s r fun x => Numerics.gstep s d x (grec s x (5 - d))) + ↑(A s (d + 1)) + …
    have a := H.dot_ub fun j => Numerics.rise s d j (grec s j (5 - d))
    --> a : (dot s r fun j => Numerics.rise s d j (grec s j (5 - d))) ≤ ↑((∑ j ∈ range (ln s), U (lt s j) * Numerics.rise s d j (grec s j (5 - d)) + 1048575) / 1048576)
    have b := H.dot_add (f := fun j => Numerics.gstep s d j (grec s j (5 - d))) (g := (grec s · (5 - d)))
      (h := fun j => Numerics.rise s d j (grec s j (5 - d))) fun j _ => le_add_tsub
    --> b : (dot s r fun j => Numerics.gstep s d j (grec s j (5 - d))) ≤ (dot s r fun x => grec s x (5 - d)) + dot s r fun j => Numerics.rise s d j (grec s j (5 - d))
    linarith

lemma child {c d} {μ : ℝ} (hd : d < 6) (h1 : ln c ≤ ln s + 1) (h2 : lt c 0 = d)
    (h3 : ∀ j < ln c - 1, lt c (j + 1) = lt s j) (m1 : fl (d + 1) ≤ μ) (m2 : μ ≤ U d) :
    Fits c (Function.update l x (d + 1)) (Function.update ρ x μ) (x + step d)
      fun j => if j = 0 then μ else r (j - 1) := by
  have p0 : pos c 0 = step d := by simp [pos, h2]
  have p (j) (hj : j + 1 < ln c) : pos c (j + 1) = pos s j + step d := by
    rw [pos, sum_range_succ', h2, add_left_inj]
    --> ⊢ ∑ k ∈ range (j + 1), step (lt c (k + 1)) = pos s j
    exact sum_congr rfl fun i hi => by rw [h3 i (by simp at hi; /-> i : ℕ;  hi : i ≤ j  ⊢ i < ln c - 1 -/ omega)]
  refine ⟨fun v => ?_, ?_, ?_⟩
  --> v : Site
  --> ⊢ Function.update l x (d + 1) v ≤ 6 ∧ ↑(fl (Function.update l x (d + 1) v)) ≤ Function.update ρ x μ v
  · by_cases e : v = x <;> simp [e, H.floor v, m1]; /-> e : v = x  ⊢ d < 6 -/ omega
  --> ⊢ ∀ j < ln c, lt c j < 6 ∧ (0 ≤ if j = 0 then μ else r (j - 1)) ∧ (if j = 0 then μ else r (j - 1)) ≤ ↑(U (lt c j))
  · rintro (_ | j) hj
    --> hj : 0 < ln c
    --> ⊢ lt c 0 < 6 ∧ (0 ≤ if 0 = 0 then μ else r (0 - 1)) ∧ (if 0 = 0 then μ else r (0 - 1)) ≤ ↑(U (lt c 0))
    · simp [h2, hd, m2, (Nat.cast_nonneg _).trans m1]
    --> j : ℕ;  hj : j + 1 < ln c
    --> ⊢ lt c (j + 1) < 6 ∧ (0 ≤ if j + 1 = 0 then μ else r (j + 1 - 1)) ∧ (if j + 1 = 0 then μ else r (j + 1 - 1)) ≤ ↑(U (lt c (j + 1)))
    · simpa [h3 j (by omega)] using H.rate j (by omega)
  --> ⊢ ∀ j < ln c, (∀ i < j, pos c i ≠ pos c j) → Function.update l x (d + 1) (x + step d - pos c j) = lt c j + 1 ∧ (if j = 0 then μ else r (j - 1)) ≤ Function.update ρ x μ (x + step d - pos c j)
  · rintro (_ | j) hj h
    --> hj : 0 < ln c;  h : ∀ i < 0, pos c i ≠ pos c 0
    --> ⊢ Function.update l x (d + 1) (x + step d - pos c 0) = lt c 0 + 1 ∧ (if 0 = 0 then μ else r (0 - 1)) ≤ Function.update ρ x μ (x + step d - pos c 0)
    · simp [p0, h2]
    --> j : ℕ;  hj : j + 1 < ln c;  h : ∀ i < j + 1, pos c i ≠ pos c (j + 1)
    --> ⊢ Function.update l x (d + 1) (x + step d - pos c (j + 1)) = lt c (j + 1) + 1 ∧ (if j + 1 = 0 then μ else r (j + 1 - 1)) ≤ Function.update ρ x μ (x + step d - pos c (j + 1))
    · have a : pos s j ≠ 0 := by simpa [p0, p j hj] using h 0 (by omega)
      simpa [p j hj, h3 j (by omega), a] using H.site j (by omega) fun i hi => by
        --> i : ℕ;  hi : i < j  ⊢ pos s i ≠ pos s j
        simpa [p j hj, p i (by omega)] using h (i + 1) (by omega)

end Fits

lemma insure {W R a z u f L g m : ℝ} {e : ℝ} (g0 : 0 ≤ g) (gm : g ≤ m) (L0 : 0 ≤ L) (fu : f ≤ u)
    (r1 : R ≤ a) (r2 : a - z ≤ R) (e0 : 0 ≤ e) (e1 : L * (a - u) ≤ e) (e2 : m * (f + z - a) ≤ e)
    (h : ∀ μ, f ≤ μ → μ ≤ u → W * (1 + g) ≤ (1 + L) * R - e - μ * L + μ * g) : W ≤ R := by
  refine le_of_mul_le_mul_right (a := 1 + g) ?_ (by linarith)
  --> ⊢ W * (1 + g) ≤ R * (1 + g)
  rcases le_total R f with c | c
  --> c : R ≤ f
  · linarith [h f le_rfl fu, mul_le_mul gm (show f - R ≤ f + z - a by linarith) (by linarith) (g0.trans gm),
      mul_le_mul_of_nonneg_left c L0]
  --> c : f ≤ R
  rcases le_total R u with d | d
  --> d : R ≤ u
  · linarith [h R c d]
  --> d : u ≤ R
  · linarith [h u fu le_rfl, mul_le_mul_of_nonneg_left r1 L0, mul_le_mul_of_nonneg_left d g0]

def Claim (R n : ℕ) : Prop := ∀ s < N, ∀ l ρ (x : Site) r, (∀ i, -(R : ℤ) + n ≤ x i ∧ x i + n ≤ R) → Fits s l ρ x r →
  Val beta R n l ρ x ≤ av s - dot s r (gam s)

lemma sub_cast (a b : ℕ) : (a : ℝ) - b ≤ (a - b : ℕ) := by
  rw [sub_le_iff_le_add]; norm_cast; omega

lemma edge_step (F : Facts) {R n s l ρ x r d} (C : Claim R n) (hs : s < N) (H : Fits s l ρ x r)
    (hx : ∀ i, -(R : ℤ) + (n + 1 : ℕ) ≤ x i ∧ x i + (n + 1 : ℕ) ≤ R) (hd : d < 6) (hl : l x ≤ d)
    (ih : Val beta R n (Function.update l x (d + 1)) ρ x + ρ x ≤ nom s r (d + 1)) :
    Val beta R n (Function.update l x d) ρ x + ρ x ≤ nom s r d := by
  have bx : x ∈ Problem.box R := mem_box.2 fun i => by have := hx i; /-> i : Fin 3;  this : -↑R + ↑(n + 1) ≤ x i ∧ x i + ↑(n + 1) ≤ ↑R  ⊢ -↑R ≤ x i ∧ x i ≤ ↑R -/ omega
  obtain ⟨F1, -, -, F2, F3, -⟩ := F
  --> F1 : ∀ d < 6, ↑(tl d) ≤ 1048576 * Numerics.th (d / 2) ∧ 1048576 * Numerics.th (d / 2) ≤ ↑(tl d + 1) ∧ fl (d + 1) ≤ U d
  --> F2 : ∀ s < N, ln s ≤ 16 ∧ Numerics.ZZ s ≤ av s ∧ M s 6 = 1048576 ∧ A s 0 < av s ∧ (wit s 6 ≠ 0 ∨ A s 0 + M s 0 < av s + 1048576) ∧ ∀ j < 17, gam s j ≤ if j < ln s then own s j + grec s j 6 else 0
  have kn (e) (he : e ≤ 6) : known s e ≤ l (x + step e) ∧ (wit s e ≠ 0 → l (x + step e) = known s e) := by
    obtain a | ⟨j, -, -, a, -⟩ := H.witness (F2 s hs).1 e he <;> omega
  have bl (e) (he : e < 6) (de : d ≤ e) (z : nx s e = 0) : op e < l (x + step e) := by
    have a := (F3 s hs e he).2.2.2
    have b := (kn 6 le_rfl).1
    --> b : known s 6 ≤ l (x + step 6)
    rw [if_pos z] at a
    --> a : e < known s 6 ∨ Numerics.opp e < known s e
    rw [step_six, add_zero] at b
    --> b : known s 6 ≤ l x
    exact (a.resolve_left (by omega)).trans_le (kn e he.le).1
  obtain ⟨-, -, c1, c2⟩ := F3 s hs d hd
  --> c1 : nx s d ≠ 0 ∧ wit s d ≠ 0 ∧ known s d ≤ Numerics.opp d ∨ A s (d + 1) + Numerics.Y s d ≤ A s d
  rcases lt_or_ge (op d) (l (x + step d)) with p | p
  --> p : op d < l (x + step d)
  · have := c1.resolve_left fun h => p.not_ge (((kn d hd.le).2 h.2.1).trans_le h.2.2)
    --> this : A s (d + 1) + Numerics.Y s d ≤ A s d
    rify at this
    --> this : ↑(A s (d + 1)) + ↑(Numerics.Y s d) ≤ ↑(A s d)
    rw [Val_absent _ bx hd p]; /-> ⊢ Val beta R (↑n) (Function.update l x (d + 1)) ρ x + ρ x ≤ nom s r d -/ linarith [H.gap hd]
  --> p : l (x + step d) ≤ op d
  have nz : nx s d ≠ 0 := fun z => (bl d hd le_rfl z).not_ge p
  rw [if_neg nz] at c2
  --> c2 : nx s d < N ∧ ln (nx s d) ≤ ln s + 1 ∧ lt (nx s d) 0 = d ∧ (∀ j < ln (nx s d) - 1, lt (nx s d) (j + 1) = lt s j) ∧ Numerics.W s d * (1048576 + Numerics.L s d) ≤ 1099511627776 ∧ Numerics.L s d * 1048576 ≤ tl d * gam (nx s d) 0 ∧ A s (d + 1) * 1048576 + (tl d + 1) * av (nx s d) + max (Numerics.L s d * (A s d - U d)) (gm s d * (fl (d + 1) + Numerics.Z s d - A s d)) ≤ (1048576 + Numerics.L s d) * A s d
  obtain ⟨hc, k1, k2, k3, hw, hL, hA⟩ := c2
  --> hc : nx s d < N;  k1 : ln (nx s d) ≤ ln s + 1;  k2 : lt (nx s d) 0 = d
  --> k3 : ∀ j < ln (nx s d) - 1, lt (nx s d) (j + 1) = lt s j
  --> hw : Numerics.W s d * (1048576 + Numerics.L s d) ≤ 1099511627776
  --> hL : Numerics.L s d * 1048576 ≤ tl d * gam (nx s d) 0
  --> hA : A s (d + 1) * 1048576 + (tl d + 1) * av (nx s d) + max (Numerics.L s d * (A s d - U d)) (gm s d * (fl (d + 1) + Numerics.Z s d - A s d)) ≤ (1048576 + Numerics.L s d) * A s d
  obtain ⟨i, hi⟩ : ∃ i : Fin 3, d / 2 = i := ⟨⟨d / 2, by omega⟩, rfl⟩
  obtain ⟨t1, t2, fu⟩ := F1 d hd
  --> t1 : ↑(tl d) ≤ 1048576 * Numerics.th (d / 2);  t2 : 1048576 * Numerics.th (d / 2) ≤ ↑(tl d + 1)
  --> fu : fl (d + 1) ≤ U d
  rw [hi, th_eq] at t1 t2
  --> t1 : ↑(tl d) ≤ 1048576 * tt beta i;  t2 : 1048576 * tt beta i ≤ ↑(tl d + 1)
  have t0 := tt_nonneg beta i
  --> t0 : 0 ≤ tt beta i
  have hZ : dot s r (grec s · (6 - d)) ≤ Numerics.Z s d := by rw [Numerics.Z, if_neg nz]; /-> ⊢ (dot s r fun x => grec s x (6 - d)) ≤ ↑((∑ j ∈ range (ln s), U (lt s j) * grec s j (6 - d) + 1048575) / 1048576) -/ exact H.dot_ub _
  have hX := H.dot_le (a := 1 + Numerics.L s d / 1048576) (b := tt beta i) (f := (grec s · (6 - d)))
    (g := (grec s · (6 - (d + 1)))) (h := fun j => gam (nx s d) (j + 1)) fun j _ => by
      --> j : ℕ;  x✝ : j < ln s
      --> ⊢ (1 + ↑(Numerics.L s d) / 1048576) * ↑(grec s j (6 - d)) ≤ ↑(grec s j (6 - (d + 1))) + tt beta i * ↑(gam (nx s d) (j + 1))
      simp only [grec_eq s j hd, Numerics.gstep, if_neg nz]
      --> ⊢ (1 + ↑(Numerics.L s d) / 1048576) * ↑((grec s j (6 - (d + 1)) * 1048576 + tl d * gam (nx s d) (j + 1)) * Numerics.W s d / 1099511627776) ≤ …
      have this (k : ℕ) : k * Numerics.W s d / 1099511627776 * (1048576 + Numerics.L s d) ≤ k := by
        have q := Nat.div_mul_le_self (k * Numerics.W s d) 1099511627776
        --> q : k * Numerics.W s d / 1099511627776 * 1099511627776 ≤ k * Numerics.W s d
        generalize k * Numerics.W s d / 1099511627776 = y at q ⊢
        --> y : ℕ;  q : y * 1099511627776 ≤ k * Numerics.W s d  ⊢ y * (1048576 + Numerics.L s d) ≤ k
        linarith only [Nat.mul_le_mul_left k hw, Nat.mul_le_mul_right (1048576 + Numerics.L s d) q]
      have := (Nat.cast_le (α := ℝ)).2 (this (grec s j (6 - (d + 1)) * 1048576 + tl d * gam (nx s d) (j + 1)))
      --> this : ↑((grec s j (6 - (d + 1)) * 1048576 + tl d * gam (nx s d) (j + 1)) * Numerics.W s d / 1099511627776 * (1048576 + Numerics.L s d)) ≤ ↑(grec s j (6 - (d + 1)) * 1048576 + tl d * gam (nx s d) (j + 1))
      push_cast at this ⊢
      --> this : ↑((grec s j (5 - d) * 1048576 + tl d * gam (nx s d) (j + 1)) * Numerics.W s d / 1099511627776) * (1048576 + ↑(Numerics.L s d)) ≤ ↑(grec s j (5 - d)) * 1048576 + ↑(tl d) * ↑(gam (nx s d) (j + 1))
      --> ⊢ (1 + ↑(Numerics.L s d) / 1048576) * ↑((grec s j (5 - d) * 1048576 + tl d * gam (nx s d) (j + 1)) * Numerics.W s d / 1099511627776) ≤ ↑(grec s j (5 - d)) + tt beta i * ↑(gam (nx s d) (j + 1))
      linarith [mul_le_mul_of_nonneg_right t1 (gam (nx s d) (j + 1)).cast_nonneg]
  --> hX : ((1 + ↑(Numerics.L s d) / 1048576) * dot s r fun x => grec s x (6 - d)) ≤ (dot s r fun x => grec s x (6 - (d + 1))) + tt beta i * dot s r fun j => gam (nx s d) (j + 1)
  generalize he : max (Numerics.L s d * _) _ = e at hA
  --> e : ℕ;  he : max (Numerics.L s d * (A s d - U d)) (gm s d * (fl (d + 1) + Numerics.Z s d - A s d)) = e
  --> hA : A s (d + 1) * 1048576 + (tl d + 1) * av (nx s d) + e ≤ (1048576 + Numerics.L s d) * A s d
  obtain ⟨e1, e2⟩ := max_le_iff.1 he.le
  --> e1 : Numerics.L s d * (A s d - U d) ≤ e;  e2 : gm s d * (fl (d + 1) + Numerics.Z s d - A s d) ≤ e
  rw [← Nat.cast_le (α := ℝ)] at e1 e2 hA hL fu
  --> hL : ↑(Numerics.L s d * 1048576) ≤ ↑(tl d * gam (nx s d) 0);  fu : ↑(fl (d + 1)) ≤ ↑(U d)
  --> hA : ↑(A s (d + 1) * 1048576 + (tl d + 1) * av (nx s d) + e) ≤ ↑((1048576 + Numerics.L s d) * A s d)
  --> e1 : ↑(Numerics.L s d * (A s d - U d)) ≤ ↑e
  --> e2 : ↑(gm s d * (fl (d + 1) + Numerics.Z s d - A s d)) ≤ ↑e
  simp only [Nat.cast_add, Nat.cast_mul, Nat.cast_ofNat, Nat.cast_one] at e1 e2 hA hL t2
  --> e1 : ↑(Numerics.L s d) * ↑(A s d - U d) ≤ ↑e
  --> e2 : ↑(gm s d) * ↑(fl (d + 1) + Numerics.Z s d - A s d) ≤ ↑e
  --> hA : ↑(A s (d + 1)) * 1048576 + (↑(tl d) + 1) * ↑(av (nx s d)) + ↑e ≤ (1048576 + ↑(Numerics.L s d)) * ↑(A s d)
  --> hL : ↑(Numerics.L s d) * 1048576 ≤ ↑(tl d) * ↑(gam (nx s d) 0)
  --> t2 : 1048576 * tt beta i ≤ ↑(tl d) + 1
  grw [← sub_cast] at e1 e2
  --> e1 : ↑(Numerics.L s d) * (↑(A s d) - ↑(U d)) ≤ ↑e
  --> e2 : ↑(gm s d) * (↑(fl (d + 1) + Numerics.Z s d) - ↑(A s d)) ≤ ↑e
  push_cast at e2
  --> e2 : ↑(gm s d) * (↑(fl (d + 1)) + ↑(Numerics.Z s d) - ↑(A s d)) ≤ ↑e
  refine insure (a := A s d) (z := Numerics.Z s d) (L := Numerics.L s d / 1048576) (m := gm s d / 1048576)
    (e := e / 1048576) (mul_nonneg t0 (G2_nonneg beta R (Function.update l x (d + 1)) x (x + step d))) ?_
    (by positivity) fu (sub_le_self _ (H.dot_nonneg _)) (sub_le_sub_left hZ _) (by positivity)
    (by linarith only [e1]) (by linarith only [e2]) fun μ m1 m2 => ?_
  --> ⊢ tt beta i * G2 beta R (Function.update l x (d + 1)) x (x + step d) ≤ ↑(gm s d) / 1048576
  · rw [gm]
    --> ⊢ … ≤ ↑(if (∑ e ∈ range 6, if d < e then nx s e else 0) = 0 then 0 else tl d + 1) / 1048576
    split_ifs with z
    --> z : (∑ e ∈ range 6, if d < e then nx s e else 0) = 0
    --> ⊢ tt beta i * G2 beta R (Function.update l x (d + 1)) x (x + step d) ≤ ↑0 / 1048576
    · rw [(isolated _ bx fun e he => ?_).1 _ (by simpa using step_ne d hd)]
      --> ⊢ tt beta i * 0 ≤ ↑0 / 1048576
      · simp
      --> he✝ : max (Numerics.L s d * (A s d - U d)) (gm s d * (fl (d + 1) + Numerics.Z s d - A s d)) = e✝
      --> e1 : ↑(Numerics.L s d) * (↑(A s d) - ↑(U d)) ≤ ↑e✝
      --> hA : ↑(A s (d + 1)) * 1048576 + (↑(tl d) + 1) * ↑(av (nx s d)) + ↑e✝ ≤ (1048576 + ↑(Numerics.L s d)) * ↑(A s d)
      --> e2 : ↑(gm s d) * (↑(fl (d + 1)) + ↑(Numerics.Z s d) - ↑(A s d)) ≤ ↑e✝;  he : e < 6
      --> ⊢ e < Function.update l x (d + 1) x ∨ op e < Function.update l x (d + 1) (x + step e)
      by_cases de : d < e
      --> de : d < e
      · have := sum_eq_zero_iff.1 z e (mem_range.2 he)
        --> this : (if d < e then nx s e else 0) = 0
        rw [if_pos de] at this
        --> this : nx s e = 0
        simp [step_ne e he, bl e he de.le this]
      --> de : ¬d < e
      · exact .inl (by rw [Function.update_self]; /-> ⊢ e < d + 1 -/ exact Nat.lt_succ_of_le (not_lt.1 de))
    --> z : ¬(∑ e ∈ range 6, if d < e then nx s e else 0) = 0
    --> ⊢ tt beta i * G2 beta R (Function.update l x (d + 1)) x (x + step d) ≤ ↑(tl d + 1) / 1048576
    · grw [G2_le]; push_cast; /-> ⊢ tt beta i * 1 ≤ (↑(tl d) + 1) / 1048576 -/ linarith only [t2]
  --> μ : ℝ;  m1 : ↑(fl (d + 1)) ≤ μ;  m2 : μ ≤ ↑(U d)
  --> ⊢ (… + ρ x) * (1 + tt beta i * G2 beta R (Function.update l x (d + 1)) x (x + step d)) ≤ (1 + ↑(Numerics.L s d) / 1048576) * nom s r d - ↑e / 1048576 - μ * (↑(Numerics.L s d) / 1048576) + μ * (tt beta i * G2 beta R (Function.update l x (d + 1)) x (x + step d))
  have m0 : 0 ≤ μ := (Nat.cast_nonneg _).trans m1
  have h := C _ hc _ _ _ _ (fun i => by
    --> hi : d / 2 = ↑i✝;  t1 : ↑(tl d) ≤ 1048576 * tt beta i✝;  t0 : 0 ≤ tt beta i✝
    --> hX : … ≤ … + tt beta i✝ * …;  t2 : 1048576 * tt beta i✝ ≤ ↑(tl d) + 1
    --> ⊢ -↑R + ↑n ≤ (x + step d) i ∧ (x + step d) i + ↑n ≤ ↑R
    have := hx i
    --> this : -↑R + ↑(n + 1) ≤ x i ∧ x i + ↑(n + 1) ≤ ↑R
    clear * - this
    simp only [Pi.add_apply, step]; split_ifs <;> omega) (H.child hd k1 k2 k3 m1 m2)
  --> h : Val beta R (↑n) (Function.update l x (d + 1)) (Function.update ρ x μ) (x + step d) ≤ ↑(av (nx s d)) - dot (nx s d) (fun j => if j = 0 then μ else r (j - 1)) (gam (nx s d))
  have : dot (nx s d) (fun j => if j = 0 then μ else r (j - 1)) (gam (nx s d)) =
      dot s r (fun j => gam (nx s d) (j + 1)) + μ * (gam (nx s d) 0 / 1048576) := by
    rw [dot, sum_subset (range_mono k1), sum_range_succ']
    --> ⊢ ∑ k ∈ range (ln s), (if k + 1 = 0 then μ else r (k + 1 - 1)) * (↑(gam (nx s d) (k + 1)) / 1048576) + (if 0 = 0 then μ else r (0 - 1)) * (↑(gam (nx s d) 0) / 1048576) = …
    · simp [dot]
    --> ⊢ ∀ x ∈ range (ln s + 1), x ∉ range (ln (nx s d)) → (if x = 0 then μ else r (x - 1)) * (↑(gam (nx s d) x) / 1048576) = 0
    · intro j a b
      --> j : ℕ;  a : j ∈ range (ln s + 1);  b : j ∉ range (ln (nx s d))
      --> ⊢ (if j = 0 then μ else r (j - 1)) * (↑(gam (nx s d) j) / 1048576) = 0
      rw [mem_range] at a b
      --> a : j < ln s + 1;  b : ¬j < ln (nx s d)
      have := (F2 _ hc).2.2.2.2.2 j (a.trans_le (Nat.succ_le_succ (F2 s hs).1))
      --> this : gam (nx s d) j ≤ if j < ln (nx s d) then own (nx s d) j + grec (nx s d) j 6 else 0
      rw [if_neg b] at this
      --> this : gam (nx s d) j ≤ 0
      simp [Nat.le_zero.1 this]
  rw [Val_update _ bx, this] at h
  --> h : Val beta R (↑n) (Function.update l x (d + 1)) ρ (x + step d) - (μ - ρ x) * G2 beta R (Function.update l x (d + 1)) x (x + step d) ≤ ↑(av (nx s d)) - ((dot s r fun j => gam (nx s d) (j + 1)) + μ * (↑(gam (nx s d) 0) / 1048576))
  unfold nom at ih ⊢
  --> ih : … ≤ ↑(A s (d + 1)) - dot s r fun x => grec s x (6 - (d + 1))
  --> ⊢ … ≤ (1 + ↑(Numerics.L s d) / 1048576) * (↑(A s d) - dot s r fun x => grec s x (6 - d)) - ↑e / 1048576 - μ * (↑(Numerics.L s d) / 1048576) + …
  linarith only [Val_present beta bx i hi p n ρ, ih, mul_le_mul_of_nonneg_left h t0, hX, hA,
    mul_le_mul_of_nonneg_right t2 (av (nx s d)).cast_nonneg, mul_le_mul_of_nonneg_left
      (hL.trans (mul_le_mul_of_nonneg_right t1 (gam (nx s d) 0).cast_nonneg)) m0]

lemma claim (F : Facts) (R n) : Claim R n := by
  have ⟨_, _, _, F2, F3, _⟩ := F
  --> left✝² : ∀ d < 6, ↑(tl d) ≤ 1048576 * Numerics.th (d / 2) ∧ 1048576 * Numerics.th (d / 2) ≤ ↑(tl d + 1) ∧ fl (d + 1) ≤ U d
  --> left✝¹ : fl 0 = 0;  left✝ : 0 < N
  --> F2 : ∀ s < N, ln s ≤ 16 ∧ Numerics.ZZ s ≤ av s ∧ M s 6 = 1048576 ∧ A s 0 < av s ∧ (wit s 6 ≠ 0 ∨ A s 0 + M s 0 < av s + 1048576) ∧ ∀ j < 17, gam s j ≤ if j < ln s then own s j + grec s j 6 else 0
  --> right✝ : ln 0 = 0 ∧ Numerics.bnum = 293797 ∧ True
  induction n with
  | zero =>
    --> ⊢ Claim R 0
    intro s hs l ρ x r hx H
    --> s : ℕ;  hs : s < N;  l : Site → ℕ;  ρ : Site → ℝ;  x : Site;  r : ℕ → ℝ
    --> hx : ∀ (i : Fin 3), -↑R + ↑0 ≤ x i ∧ x i + ↑0 ≤ ↑R;  H : Fits s l ρ x r
    --> ⊢ Val beta R (↑0) l ρ x ≤ ↑(av s) - dot s r (gam s)
    have a := Val_zero beta (mem_box.2 fun i => by simpa using hx i) l H.nonneg
    --> a : Val beta R 0 l ρ x ≤ -ρ x
    have b := H.dot_add (f := gam s) (g := own s) (h := fun j => gam s j - own s j) fun _ _ => le_add_tsub
    --> b : dot s r (gam s) ≤ dot s r (own s) + dot s r fun j => gam s j - own s j
    have c := (H.dot_ub fun j => gam s j - own s j).trans (Nat.cast_le.2 (F2 s hs).2.1)
    --> c : (dot s r fun j => gam s j - own s j) ≤ ↑(av s)
    push_cast
    --> ⊢ Val beta R 0 l ρ x ≤ ↑(av s) - dot s r (gam s)
    obtain ⟨-, e⟩ | ⟨-, -, e⟩ := H.self (F2 s hs).1 <;> linarith [H.nonneg x]
  | succ n C =>
    --> C : Claim R n  ⊢ Claim R (n + 1)
    intro s hs l ρ x r hx H
    --> s : ℕ;  hs : s < N;  l : Site → ℕ;  ρ : Site → ℝ;  x : Site;  r : ℕ → ℝ
    --> hx : ∀ (i : Fin 3), -↑R + ↑(n + 1) ≤ x i ∧ x i + ↑(n + 1) ≤ ↑R;  H : Fits s l ρ x r
    --> ⊢ Val beta R (↑(n + 1)) l ρ x ≤ ↑(av s) - dot s r (gam s)
    have bx : x ∈ Problem.box R := mem_box.2 fun i => by have := hx i; omega
    have a (d) (hd : d ≤ 6) : l x ≤ d → Val beta R n (Function.update l x d) ρ x + ρ x ≤ nom s r d := by
      induction hd using Nat.decreasingInduction with
      | self =>
        --> ⊢ l x ≤ 6 → Val beta R (↑n) (Function.update l x 6) ρ x + ρ x ≤ nom s r 6
        have this (j) : grec s j 0 = 0 := by rw [grec]; /-> ⊢ (if 0 = 0 then 0 else Numerics.gstep s (6 - 0) j (grec s j (0 - 1))) = 0 -/ simp
        rw [(isolated _ bx fun d hd => by simp [hd]).2]; /-> ⊢ l x ≤ 6 → -ρ x + ρ x ≤ nom s r 6 -/ simp [nom, dot, this]
      --> hd : d < 6
      --> ih : l x ≤ d + 1 → Val beta R (↑n) (Function.update l x (d + 1)) ρ x + ρ x ≤ nom s r (d + 1)
      | of_succ d hd ih => exact fun h => edge_step F C hs H hx hd h (ih (by omega))
    have b (d) (hd : d ≤ l x) : nom s r (l x) + 1048576 ≤ nom s r d + M s d + fl (l x) ∧
        (l x = known s 6 → nom s r (l x) ≤ nom s r d) := by
      have l6 := (H.floor x).1
      --> l6 : l x ≤ 6
      induction hd using Nat.decreasingInduction with
      | self =>
        --> ⊢ nom s r (l x) + 1048576 ≤ nom s r (l x) + ↑(M s (l x)) + ↑(fl (l x)) ∧ (l x = known s 6 → nom s r (l x) ≤ nom s r (l x))
        have : 1048576 ≤ M s (l x) + fl (l x) := by
          rcases l6.lt_or_eq with h | h
          --> h : l x < 6
          exacts [(F3 s hs _ h).1, by simp [h, (F2 s hs).2.2.1]]
        rify at this
        --> this : 1048576 ≤ ↑(M s (l x)) + ↑(fl (l x))
        exact ⟨by linarith, fun _ => le_rfl⟩
      | of_succ d hd ih =>
        --> hd : d < l x
        --> ih : nom s r (l x) + 1048576 ≤ nom s r (d + 1) + ↑(M s (d + 1)) + ↑(fl (l x)) ∧ (l x = known s 6 → nom s r (l x) ≤ nom s r (d + 1))
        have g := H.gap (hd.trans_le l6)
        --> g : nom s r (d + 1) + ↑(A s d) ≤ nom s r d + ↑(A s (d + 1)) + ↑(Numerics.Y s d)
        obtain ⟨-, c1, c2, -⟩ := F3 s hs d (hd.trans_le l6)
        --> c1 : M s (d + 1) + A s (d + 1) + Numerics.Y s d ≤ M s d + A s d
        --> c2 : nx s d ≠ 0 ∧ wit s d ≠ 0 ∧ known s d ≤ Numerics.opp d ∨ A s (d + 1) + Numerics.Y s d ≤ A s d
        rify at c1
        --> c1 : ↑(M s (d + 1)) + ↑(A s (d + 1)) + ↑(Numerics.Y s d) ≤ ↑(M s d) + ↑(A s d)
        refine ⟨by linarith [ih.1], fun e => ?_⟩
        --> e : l x = known s 6  ⊢ nom s r (l x) ≤ nom s r d
        have := c2.resolve_left fun h => h.1 (by rw [nx, if_pos (.inl (e ▸ hd))])
        --> this : A s (d + 1) + Numerics.Y s d ≤ A s d
        rify at this
        --> this : ↑(A s (d + 1)) + ↑(Numerics.Y s d) ≤ ↑(A s d)
        linarith [ih.2 e]
    replace a := a _ (H.floor x).1 le_rfl
    --> a : Val beta R (↑n) (Function.update l x (l x)) ρ x + ρ x ≤ nom s r (l x)
    replace b := b 0 (by omega)
    --> b : nom s r (l x) + 1048576 ≤ nom s r 0 + ↑(M s 0) + ↑(fl (l x)) ∧ (l x = known s 6 → nom s r (l x) ≤ nom s r 0)
    rw [Function.update_eq_self] at a
    --> a : Val beta R (↑n) l ρ x + ρ x ≤ nom s r (l x)
    obtain ⟨h16, -, -, c1, c2, c3⟩ := F2 s hs
    --> h16 : ln s ≤ 16;  c1 : A s 0 < av s;  c2 : wit s 6 ≠ 0 ∨ A s 0 + M s 0 < av s + 1048576
    --> c3 : ∀ j < 17, gam s j ≤ if j < ln s then own s j + grec s j 6 else 0
    have c := H.dot_add (f := gam s) (g := own s) (h := (grec s · 6)) fun j hj => by
      --> j : ℕ;  hj : j < ln s  ⊢ gam s j ≤ own s j + grec s j 6
      simpa [hj] using c3 j (by omega)
    --> c : dot s r (gam s) ≤ dot s r (own s) + dot s r fun x => grec s x 6
    have n0 : nom s r 0 = A s 0 - dot s r (grec s · 6) := rfl
    push_cast
    --> ⊢ Val beta R (↑n + 1) l ρ x ≤ ↑(av s) - dot s r (gam s)
    grw [Val_succ]
    --> ⊢ Val beta R (↑n) l ρ x + 1 ≤ ↑(av s) - dot s r (gam s)
    obtain ⟨w, e⟩ | ⟨-, w, e⟩ := H.self h16
    --> w : wit s 6 = 0;  e : dot s r (own s) = 0
    · have := Nat.add_one_le_of_lt (c2.neg_resolve_left w)
      --> this : A s 0 + M s 0 + 1 ≤ av s + 1048576
      rify at this
      --> this : ↑(A s 0) + ↑(M s 0) + 1 ≤ ↑(av s) + 1048576
      linarith [b.1, (H.floor x).2]
    --> w : l x = known s 6;  e : dot s r (own s) ≤ ρ x
    · have := Nat.add_one_le_of_lt c1
      --> this : A s 0 + 1 ≤ av s
      rify at this
      --> this : ↑(A s 0) + 1 ≤ ↑(av s)
      linarith [b.2 w]

lemma mag_le (F : Facts) (n : ℕ) : n * Problem.magnetisation beta n ≤ av 0 := by
  have ⟨_, a, b, _, _, c, _⟩ := F
  --> left✝² : ∀ d < 6, ↑(tl d) ≤ 1048576 * Numerics.th (d / 2) ∧ 1048576 * Numerics.th (d / 2) ≤ ↑(tl d + 1) ∧ fl (d + 1) ≤ U d
  --> a : fl 0 = 0;  b : 0 < N
  --> left✝¹ : ∀ s < N, ln s ≤ 16 ∧ Numerics.ZZ s ≤ av s ∧ M s 6 = 1048576 ∧ A s 0 < av s ∧ (wit s 6 ≠ 0 ∨ A s 0 + M s 0 < av s + 1048576) ∧ ∀ j < 17, gam s j ≤ if j < ln s then own s j + grec s j 6 else 0
  --> c : ln 0 = 0;  right✝ : Numerics.bnum = 293797 ∧ True
  simpa [Val, G1, edges, dot, mag_eq beta_nonneg] using
    claim F n n 0 b 0 0 0 0 (by simp) ⟨by simp [a], by simp [c], by simp [c]⟩

end
end Ising

theorem main : Facts → Lower (0.293797) := fun F => by
  --> ⊢ Lower 0.293797
  have e := congrArg (fun n : ℕ => (n : ℝ) / 1000000) F.2.2.2.2.2.2.1
  --> e : ↑Numerics.bnum / 1000000 = ↑293797 / 1000000
  change Ising.beta = _ at e
  --> e : Ising.beta = ↑293797 / 1000000
  norm_num at e
  --> e : Ising.beta = 293797 / 1000000
  refine le_csInf (Set.insert_nonempty _ _) ?_
  --> ⊢ ∀ b ∈ insert 1 {β | 0 ≤ β ∧ Problem.Ordered β}, 0.293797 ≤ b
  rintro β (rfl | ⟨h0, c, c0, h⟩)
  --> ⊢ 0.293797 ≤ 1
  · norm_num
  --> β : ℝ;  h0 : 0 ≤ β;  c : ℝ;  c0 : 0 < c;  h : ∀ (n : ℕ), c ≤ Problem.magnetisation β n
  --> ⊢ 0.293797 ≤ β
  by_contra! lt
  --> lt : β < 0.293797  ⊢ False
  obtain ⟨n, hn⟩ := exists_nat_gt (Numerics.av 0 / c)
  --> n : ℕ;  hn : ↑(Numerics.av 0) / c < ↑n
  refine ((div_lt_iff₀ c0).1 hn).not_ge (le_trans ?_ (Ising.mag_le F n))
  --> ⊢ ↑n * c ≤ ↑n * Problem.magnetisation Ising.beta n
  exact mul_le_mul_of_nonneg_left ((h n).trans (Ising.mag_mono h0 (by linarith) n)) n.cast_nonneg

end
```

## Numerical facts for the upper bound

These assertions were checked in ball arithmetic. The proof assumes them, as the proposition `Facts` about exact real numbers, with their definitions in the namespace `Numerics`. A body of `...` stands for an array in the certificate.

```python
bits = 128
beta = 0.304835

# The certificate. A site is a code x + 1024 y + 1024^2 z, and the code 0 is "no site".
def nc() -> Nat: ...
def nmax() -> Nat: ...
def rmax() -> Nat: ...
def cn(c: Nat) -> Nat: ...
def axis(c: Nat) -> Nat: ...
def cen(c: Nat, l: Nat) -> Nat: ...
def A(c: Nat, a: Nat, k: Nat) -> Nat: ...
def rk(c: Nat, ty: Nat, ch: Nat) -> Nat: ...
def off(c: Nat, ty: Nat, ch: Nat) -> Nat: ...
def ci(c: Nat, ty: Nat, ch: Nat, a: Nat, j: Nat) -> Nat: ...
def cv(c: Nat, ty: Nat, ch: Nat, a: Nat, j: Nat) -> Real: ...
def chol(j: Nat) -> Real: ...
def ni() -> Nat: ...
def I(a: Nat) -> Nat: ...
def nd() -> Nat: ...
def extra() -> Nat: ...
def D(a: Nat, k: Nat) -> Nat: ...
def lam(a: Nat) -> Real: ...
def ng() -> Nat: ...
def grid(j: Nat) -> Nat: ...
def span(l: Nat) -> Nat: ...
def rnd(j: Nat) -> Nat: ...

@table(3)
def th(i: Nat) -> Real:
    return 1 - 2 / (exp(beta * (4 - i) / 2) + 1)
@table(3)
def kp(i: Nat) -> Real:
    return th(i) + 1 / th(i)
def co(c: Nat, l: Nat) -> Nat:
    return c % 1024 if l == 0 else c // 1024 % 1024 if l == 1 else c // 1048576
@table(64, 6)
def bit(s: Nat, k: Nat) -> Nat:
    return s // 2 ** k % 2
def rf(c: Nat, i: Nat, z: Nat) -> Nat:
    return 0 if c == 0 else c + z * 1024 ** i - 2 * co(c, i) * 1024 ** i
def isrf(c: Nat, d: Nat, i: Nat, z: Nat) -> Nat:
    return d if c == 0 else 1 if d == 0 else sum(0 if (co(d, l) + co(c, l) == z if l == i else co(d, l) == co(c, l)) else 1 for l in range(3))

# Reflection positivity.
@table(nc(), 4, nmax(), 6)
def Ag(c: Nat, g: Nat, a: Nat, k: Nat) -> Nat:
    x = rf(A(c, a, k), (axis(c) + 2) % 3, cen(c, (axis(c) + 2) % 3)) if g >= 2 else A(c, a, k)
    return rf(x, (axis(c) + 1) % 3, cen(c, (axis(c) + 1) % 3)) if g % 2 == 1 else x
@table(nc(), 2, nmax(), 6)
def Ath(c: Nat, ty: Nat, a: Nat, k: Nat) -> Nat:
    return rf(A(c, a, k), axis(c), 200 + ty)
assert all(axis(c) < 3 and all(
    (A(c, a, k) == 0 or 100 <= co(A(c, a, k), axis(c)) and all(A(c, a, j) != A(c, a, k) for j in range(k)))
    and all(isrf(A(c, a, k), Ath(c, ty, a, k), axis(c), 200 + ty) == 0 for ty in range(2))
    and isrf(Ag(c, 0, a, k), Ag(c, 1, a, k), (axis(c) + 1) % 3, cen(c, (axis(c) + 1) % 3)) == 0
    and isrf(Ag(c, 0, a, k), Ag(c, 2, a, k), (axis(c) + 2) % 3, cen(c, (axis(c) + 2) % 3)) == 0
    and isrf(Ag(c, 2, a, k), Ag(c, 3, a, k), (axis(c) + 1) % 3, cen(c, (axis(c) + 1) % 3)) == 0
    for a in range(cn(c)) for k in range(6)) for c in range(nc()))
def fac(c: Nat, ty: Nat, ch: Nat, a: Nat, r: Nat) -> Real:
    return sum(cv(c, ty, ch, a, j) * chol(off(c, ty, ch) + ci(c, ty, ch, a, j) * (ci(c, ty, ch, a, j) + 1) // 2 + r) if r <= ci(c, ty, ch, a, j) else 0 for j in range(3 if r < rk(c, ty, ch) else 0))
@table(nc(), 2, 4, nmax(), rmax())
def V(c: Nat, ty: Nat, ch: Nat, a: Nat, r: Nat) -> Real:
    return fac(c, ty, ch, a, r) / 2
@table(nc(), 2, 4, nmax(), nmax())
def X(c: Nat, ty: Nat, ch: Nat, a: Nat, b: Nat) -> Real:
    return sum(V(c, ty, ch, a, r) * V(c, ty, ch, b, r) for r in range(rk(c, ty, ch))) if a < cn(c) and b <= a else 0
def Xs(c: Nat, ty: Nat, ch: Nat, a: Nat, b: Nat) -> Real:
    return X(c, ty, ch, max(a, b), min(a, b))
@table(4, 4)
def char(ch: Nat, g: Nat) -> Real:
    return (-1) ** (ch % 2 * (g % 2) + ch // 2 * (g // 2))
def W(c: Nat, ty: Nat, g: Nat, a: Nat, b: Nat) -> Real:
    return sum(char(ch, g) * (Xs(c, 0, ch, a, b) - Xs(c, 1, ch, a, b) if ty == 0 else Xs(c, 1, ch, a, b)) for ch in range(4))
def touch(c: Nat, ty: Nat, g: Nat, a: Nat, b: Nat, k: Nat) -> Nat:
    return 1 if ty == 1 and co(A(c, a, k), axis(c)) == 100 and prod(0 if Ag(c, g, b, j) == A(c, a, k) else 1 for j in range(6)) == 0 else 0

# The infrared bound.
@table(8, ni(), rmax())
def VI(ch: Nat, a: Nat, r: Nat) -> Real:
    return fac(nc(), ch // 4, ch % 4, a, r)
@table(ni(), ni())
def XI0(a: Nat, b: Nat) -> Real:
    return sum(VI(ch, a, r) * VI(ch, b, r) for ch in range(8) for r in range(rk(nc(), ch // 4, ch % 4))) if b <= a else 0
def XI(a: Nat, b: Nat) -> Real:
    return XI0(max(a, b), min(a, b))
@table(9)
def sc(s: Nat) -> Nat:
    return 12010210 // 10 ** s % 10
@table(9, 3)
def sn(s: Nat, l: Nat) -> Nat:
    return sum(1 if sc(j) == l else 0 for j in range(s))
def binom(n: Nat, x: Nat) -> Real:
    return factorial(2 * n) / (factorial(n + x) * factorial(n - x)) / real(4) ** n if x <= n else 0
@table(ng(), 3, 10, span(0))
def bt(j: Nat, l: Nat, m: Nat, x: Nat) -> Real:
    return binom(grid(j) * (4 - l) + m, x)
@table(3, 3, span(0), ng(), 9)
def bu(i: Nat, l: Nat, x: Nat, j: Nat, m: Nat) -> Real:
    return bt(j, l, m, x) - (bt(j, l, m + 1, x) if l == i else 0)
def term(i: Nat, j: Nat, s: Nat, t: Nat, x: Nat, y: Nat, z: Nat) -> Real:
    return bu(i, 0, x, j, sn(s, 0) + sn(t, 0)) * bu(i, 1, y, j, sn(s, 1) + sn(t, 1)) * bu(i, 2, z, j, sn(s, 2) + sn(t, 2))
@table(3, 4)
def slot(i: Nat, s: Nat) -> Nat:
    return 6207418530 // 10 ** (4 * i + s) % 10
@table(3, span(0), span(1), span(2))
def KK(i: Nat, x: Nat, y: Nat, z: Nat) -> Real:
    return sum((real(grid(j + 1)) - grid(j)) * (real(grid(j + 1)) + grid(j) + 1) / 2 * sum(
        term(i, j, slot(i, s), slot(i, t), x, y, z) for s in range(4 - i) for t in range(4 - i)) for j in range(ng()))
def gap(a: Nat, b: Nat, l: Nat) -> Nat:
    return (co(I(a), l) - co(I(b), l)) + (co(I(b), l) - co(I(a), l))
rest = 81 * binom(grid(ng()), 0)
@table(3, ni())
def en0(i: Nat, a: Nat) -> Real:
    return sum(XI(a, b) * KK(i, gap(a, b, 0), gap(a, b, 1), gap(a, b, 2)) + abs(XI(a, b)) * rest for b in range(ni()))
@table(3)
def en(i: Nat) -> Real:
    return show(sum(en0(i, a) for a in range(ni())) / 4)
assert grid(0) == 0 and all(grid(j) <= grid(j + 1) for j in range(ng()))

# The equation of motion at the site O.
O = 104960100
def NB(k: Nat) -> Nat:
    return O + 1024 ** (k // 2) if k % 2 == 0 else O - 1024 ** (k // 2)
assert all(D(a, k) != O for a in range(nd()) for k in range(extra() + 5))

# Item (q, a, b) is wgt * prod_k (al_k - fr_k vv_k be_k) * prod_k ga_k. The mean of their sum is at least 1.
nq = 3 + nc() * 2 * 4
def na(q: Nat) -> Nat:
    return 4 if q == 0 else nd() if q == 1 else ni() if q == 2 else cn((q - 3) // 8)
def nb(q: Nat) -> Nat:
    return 1 if q == 0 else 1 if q == 1 else na(q)
def fr(q: Nat, a: Nat, b: Nat, k: Nat) -> Nat:
    return 0 if q == 0 else 1 if q == 1 else 0 if q == 2 else touch((q - 3) // 8, (q - 3) // 4 % 2, (q - 3) % 4, a, b, k)
def wgt(q: Nat, a: Nat, b: Nat) -> Real:
    return ((-2 * en(a) if a < 3 else 1 + sum(kp(i) * en(i) for i in range(3))) if q == 0 else lam(a) if q == 1 else -XI(a, b) if q == 2
        else W((q - 3) // 8, (q - 3) // 4 % 2, (q - 3) % 4, a, b) * (-1) ** sum(fr(q, a, b, k) for k in range(6)))
def al(q: Nat, a: Nat, k: Nat) -> Nat:
    return 0 if q == 0 else O if q == 1 else 0 if q == 2 else Ath((q - 3) // 8, (q - 3) // 4 % 2, a, k)
def be(q: Nat, a: Nat, k: Nat) -> Nat:
    return NB(k) if q == 1 else A((q - 3) // 8, a, k)
def vv(q: Nat, k: Nat) -> Real:
    return th(k // 2) if q == 1 else kp(axis((q - 3) // 8))
def two(x: Nat, y: Nat, k: Nat) -> Nat:
    return x if k == 0 else y if k == 1 else 0
def ga(q: Nat, a: Nat, b: Nat, k: Nat) -> Nat:
    return ((two(O, NB(2 * a), k) if a < 3 else 0) if q == 0 else (O if k == 0 else D(a, k - 1)) if q == 1 else two(I(a), I(b), k) if q == 2
        else Ag((q - 3) // 8, (q - 3) % 4, b, k) if k < 6 else 0)

# Expand the items into N monomials.
def count(q: Nat, a: Nat, b: Nat) -> Nat:
    return prod(1 if fr(q, a, b, k) == 0 else 2 for k in range(6))
N = sum(count(q, a, b) for q in range(nq) for a in range(na(q)) for b in range(nb(q)))
@table(nq + 1)
def qs(q: Nat) -> Nat:
    return sum(na(r) * nb(r) for r in range(q))
def tq(t: Nat) -> Nat:
    return t // 1099511627776
def ta(t: Nat) -> Nat:
    return t // 1048576 % 1048576
def tb(t: Nat) -> Nat:
    return t // 64 % 16384
@table(qs(nq))
def pid(p: Nat) -> Nat:
    q = sum(1 if qs(r + 1) <= p else 0 for r in range(nq))
    return ((q * 1048576 + (p - qs(q)) // nb(q)) * 16384 + (p - qs(q)) % nb(q)) * 64
@table(qs(nq) + 1)
def pre(p: Nat) -> Nat:
    return 0 if p == 0 else pre(p - 1) + count(tq(pid(p - 1)), ta(pid(p - 1)), tb(pid(p - 1)))
def locate(i: Nat, lo: Nat, n: Nat) -> Nat:
    return lo if n <= 1 else locate(i, lo + n // 2 if pre(lo + n // 2) <= i else lo, n - n // 2)
@table(N)
def tid(i: Nat) -> Nat:
    p = locate(i, 0, qs(nq))
    t = pid(p)
    return t if i == pre(p) else t + sum(fr(tq(t), ta(t), tb(t), k) * 2 ** k * bit(i - pre(p), sum(fr(tq(t), ta(t), tb(t), j) for j in range(k))) for k in range(6))
assert all(tq(tid(i)) < nq and ta(tid(i)) < na(tq(tid(i))) and tb(tid(i)) < nb(tq(tid(i)))
    and all(bit(tid(i) % 64, k) == 0 or fr(tq(tid(i)), ta(tid(i)), tb(tid(i)), k) != 0 for k in range(6)) for i in range(N))
assert all(tid(i) < tid(i + 1) for i in range(N - 1))
LEN = 6 + (extra() + 6)
@table(N)
def coef(i: Nat) -> Real:
    return wgt(tq(tid(i)), ta(tid(i)), tb(tid(i))) * prod(1 if bit(tid(i) % 64, k) == 0 else -vv(tq(tid(i)), k) for k in range(6))
@table(N, LEN)
def ts(i: Nat, k: Nat) -> Nat:
    t = tid(i)
    return (al(tq(t), ta(t), k) if bit(t % 64, k) == 0 else be(tq(t), ta(t), k)) if k < 6 else ga(tq(t), ta(t), tb(t), k - 6)

# Move each monomial to a standard position, and sort by a hash.
def mv(c: Nat, s: Nat, o: Nat, l: Nat) -> Nat:
    return co(c, l) + co(o, l) - 512 if bit(s, l) == 0 else co(o, l) - co(c, l)
def tr(c: Nat, s: Nat, o: Nat) -> Nat:
    return 0 if c == 0 else mv(c, s, o, 0) + 1024 * mv(c, s, o, 1) + 1048576 * mv(c, s, o, 2)
def live(i: Nat, k: Nat) -> Nat:
    return ts(i, k) if ts(i, k) != 0 and sum(1 if ts(i, j) == ts(i, k) else 0 for j in range(LEN)) % 2 == 1 and sum(1 if ts(i, j) == ts(i, k) else 0 for j in range(k)) == 0 else 0
def top(i: Nat, s: Nat, l: Nat, k: Nat) -> Nat:
    return 0 if k == 0 else max(top(i, s, l, k - 1), 0 if live(i, k - 1) == 0 else 512 - co(ts(i, k - 1), l) if s == 0 else co(ts(i, k - 1), l))
@table(N, 2)
def corner(i: Nat, s: Nat) -> Nat:
    return sum((top(i, s, l, LEN) + 512) * 1024 ** l for l in range(3))
def org(i: Nat, s: Nat) -> Nat:
    return co(corner(i, bit(s, 0)), 0) + 1024 * co(corner(i, bit(s, 1)), 1) + 1048576 * co(corner(i, bit(s, 2)), 2)
def h1(c: Nat) -> Nat:
    return 0 if c == 0 else rnd(co(c, 0) % 32 + 32 * (co(c, 1) % 32) + 1024 * (co(c, 2) % 32))
@table(N)
def s0(i: Nat) -> Nat:
    @table(LEN)
    def lv(k: Nat) -> Nat:
        return live(i, k)
    def hs(s: Nat) -> Nat:
        o = org(i, s)
        return sum(h1(tr(lv(k), s, o)) for k in range(LEN)) % 68719476736 * 8 + s
    return min(min(min(hs(0), hs(1)), min(hs(2), hs(3))), min(min(hs(4), hs(5)), min(hs(6), hs(7)))) * 33554432 + i
def sgn(i: Nat) -> Nat:
    return s0(i) // 33554432 % 8
@table(N, LEN)
def tc(i: Nat, k: Nat) -> Nat:
    return tr(ts(i, k), sgn(i), org(i, sgn(i)))
def istr(c: Nat, d: Nat, s: Nat, o: Nat) -> Nat:
    return d if c == 0 else 1 if d == 0 else sum(0 if (co(d, l) + 512 == co(c, l) + co(o, l) if bit(s, l) == 0 else co(d, l) + co(c, l) == co(o, l)) else 1 for l in range(3))
assert all(istr(ts(i, k), tc(i, k), sgn(i), org(i, sgn(i))) == 0 for i in range(N) for k in range(LEN))
def m0(z: Nat, lo: Nat, n: Nat) -> Nat:
    return lo if n <= 1 else m0(z, lo + n // 2 if s0(lo + n // 2 - 1) < s0(z - lo - n // 2) else lo, n - n // 2)
@table(N)
def s1(j: Nat) -> Nat:
    a = j // 2 * 2
    b = min(a + 1, N)
    c = min(b + 1, N)
    lo = max(a, j + b - c)
    x = m0(j + b, lo, min(j, b) - lo + 1)
    return s0(j) if x == b else s0(x) if j + b - x == c else min(s0(x), s0(j + b - x))
# Left out here: 240 repetitive lines, which define m1, s2, m2, s3, m3, s4, m4, s5, m5, s6, m6, s7 and more.

def perm(j: Nat) -> Nat:
    return s25(j) % 33554432
assert all(perm(j) < N for j in range(N))
assert all(s0(perm(j)) < s0(perm(j + 1)) for j in range(N - 1))
def brk(j: Nat) -> Nat:
    return 0 if j + 1 < N and s25(j) // 268435456 == s25(j + 1) // 268435456 else 1
def mult(i: Nat, c: Nat) -> Nat:
    return sum(1 if tc(i, k) == c else 0 for k in range(LEN))
def differ(i: Nat, j: Nat) -> Nat:
    return sum(0 if tc(i, k) == 0 else (mult(i, tc(i, k)) + mult(j, tc(i, k))) % 2 for k in range(LEN))
assert all(brk(j) != 0 or differ(perm(j), perm(j + 1)) == 0 and differ(perm(j + 1), perm(j)) == 0 for j in range(N))

# Collect equal monomials. Each has a mean between 0 and 1.
@table(N)
def acc(j: Nat) -> Real:
    return 0 if j == 0 else acc(j - 1) + coef(perm(j - 1)) if brk(j - 1) == 0 else 0
assert show(sum(0 if brk(j) == 0 else max(0, acc(j) + coef(perm(j))) for j in range(N))) < 1
assert all(I(a) != 0 for a in range(ni()))
```

The certificate's arrays, by value or by size: nc = 9; cn = [91, 95, 430, 91, 95, 443, 91, 95, 461]; axis = [0, 0, 0, 1, 1, 1, 2, 2, 2]; cen: 9 × 3; A: 9 × 461 × 6; rk: 10 × 2 × 4; off: 10 × 2 × 4; ci: 10 × 2 × 4 × 1144 × 3; cv: 10 × 2 × 4 × 1144 × 3; chol: 673759; ni = 1144; I: 1144; nd = 18000; D: 18000 × 24; lam: 18000; ng = 6469; grid: 6470; span = [16, 14, 10]; nmax = 461; extra = 6; rmax = 265; rnd: 32768.

The calls to `show` printed:

```text
[0.02285153709872331370466757 +/- 2.17e-27]
[0.01656296069029228769391220 +/- 4.83e-27]
[0.01062725459089336934135835 +/- 4.78e-27]
[0.9999128533263799145641297 +/- 1.90e-26]
```

## Proof for the upper bound

What is the same as in the lower bound's proof, or nearly so, is left out.

```lean
-- Left out here: 42 repetitive declarations (sp, sp_cases, sp_mul_self, …, mag_eq).
section
namespace Ising
open Finset
open scoped symmDiff
noncomputable section
variable {R : Type} [CommRing R] [DecidableEq R]

def refl (i : Fin 3) (c : R) (x : Fin 3 → R) : Fin 3 → R := fun l => if l = i then c - x l else x l

@[simp] lemma refl_refl (i : Fin 3) (c : R) (x : Fin 3 → R) : refl i c (refl i c x) = x := by
  ext l; /-> l : Fin 3  ⊢ refl i c (refl i c x) l = x l -/ by_cases h : l = i <;> simp [refl, h]

@[simp] lemma refl_same (i : Fin 3) (c : R) (x : Fin 3 → R) : refl i c x i = c - x i := by
  simp [refl]

lemma refl_add (i l : Fin 3) (c a : R) (x : Fin 3 → R) :
    refl i c (x + Pi.single l a) = refl i c x + Pi.single l (if l = i then -a else a) := by
  ext k; simp only [refl, Pi.add_apply, Pi.single_apply]; /-> k : Fin 3  ⊢ (if k = i then c - (x k + if k = l then a else 0) else x k + if k = l then a else 0) = (if k = i then c - x k else x k) + if k = l then if l = i then -a else a else 0 -/ grind

/-- Compositions of translations and reflections. -/
def IsSym (g : (Fin 3 → R) → Fin 3 → R) : Prop :=
  ∀ l, ∃ v, (∀ x, g x l = v + x l) ∨ ∀ x, g x l = v - x l

lemma isSym_refl (i : Fin 3) (c : R) : IsSym (refl i c) := fun l => by
  --> ⊢ ∃ v, (∀ (x : Fin 3 → R), refl i c x l = v + x l) ∨ ∀ (x : Fin 3 → R), refl i c x l = v - x l
  by_cases h : l = i
  --> h : l = i
  · exact ⟨c, .inr (by simp [h])⟩
  --> h : ¬l = i
  · exact ⟨0, .inl (by simp [refl, h])⟩

lemma isSym_add (v : Fin 3 → R) : IsSym (· + v) := fun l => ⟨v l, .inl fun _ => add_comm _ _⟩

lemma IsSym.inj {g : (Fin 3 → R) → Fin 3 → R} (hg : IsSym g) : g.Injective := fun x y h => by
  --> ⊢ x = y
  ext l
  --> l : Fin 3  ⊢ x l = y l
  have := congrFun h l
  --> this : g x l = g y l
  obtain ⟨v, e | e⟩ := hg l <;> simpa [e] using this

/-- A kernel is positive semidefinite on a set. -/
def PSD {α : Type} (D : α → Prop) (K : α → α → ℝ) : Prop :=
  ∀ (ι : Type) (s : Finset ι) (A : ι → α) (u : ι → ℝ), (∀ a ∈ s, D (A a)) →
    0 ≤ ∑ a ∈ s, ∑ b ∈ s, u a * u b * K (A a) (A b)

variable [Fintype R] (β : ℝ)

def ET : (Finset (Fin 3 → R) → ℝ) →ₗ[ℝ] ℝ where
  toFun := (lat R β).ex univ univ
  map_add' := Sys.ex_add _ _ _
  map_smul' := Sys.ex_smul _ _ _

lemma ET_eq (f : Finset (Fin 3 → R) → ℝ) :
    ET β f = (∑ S, f S * (lat R β).wt univ S) / (lat R β).Z univ univ fun _ => 1 := by
  simp [ET, Sys.ex, Sys.Z]

def pull (g : (Fin 3 → R) → Fin 3 → R) (S : Finset (Fin 3 → R)) : Finset (Fin 3 → R) :=
  univ.filter (g · ∈ S)

@[simp] lemma sp_pull (g : (Fin 3 → R) → Fin 3 → R) (S x) : sp (pull g S) x = sp S (g x) := by
  simp [sp, pull]

def dart (S : Finset (Fin 3 → R)) (x : Fin 3 → R) (l : Fin 3) (a : R) : ℝ :=
  √(1 + tt β l * (sp S x * sp S (x + Pi.single l a)))

lemma dart_sq (S : Finset (Fin 3 → R)) (x l a) :
    dart β S x l a * dart β S (x + Pi.single l a) l (-a) =
      1 + tt β l * (sp S x * sp S (x + Pi.single l a)) := by
  simp only [dart, Pi.single_neg, add_neg_cancel_right]
  --> ⊢ √(1 + …) * √(1 + tt β l * (sp S (x + Pi.single l a) * sp S x)) = 1 + tt β l * (sp S x * sp S (x + Pi.single l a))
  rw [mul_comm (sp S x), Real.mul_self_sqrt]
  --> ⊢ 0 ≤ 1 + tt β l * (sp S (x + Pi.single l a) * sp S x)
  have := tt_nonneg β l
  --> this : 0 ≤ tt β l
  have : tt β l < 1 := Real.tanh_lt_one _
  unfold sp; /-> ⊢ 0 ≤ 1 + tt β l * ((if x + Pi.single l a ∈ S then -1 else 1) * if x ∈ S then -1 else 1) -/ split_ifs <;> linarith

lemma wt_darts (S : Finset (Fin 3 → R)) :
    (lat R β).wt univ S = ∏ x, ∏ l, dart β S x l 1 * dart β S x l (-1) := by
  rw [Sys.wt, Fintype.prod_prod_type_right, prod_comm (s := (univ : Finset (Fin 3 → R)))]
  --> ⊢ ∏ y, ∏ x, (1 + (lat R β).t (x, y) * (lat R β).χ (x, y) S) = ∏ y, ∏ x, dart β S x y 1 * dart β S x y (-1)
  refine prod_congr rfl fun l _ => ?_
  --> l : Fin 3;  x✝ : l ∈ univ
  --> ⊢ ∏ x, (1 + (lat R β).t (x, l) * (lat R β).χ (x, l) S) = ∏ x, dart β S x l 1 * dart β S x l (-1)
  rw [prod_mul_distrib, ← Equiv.prod_comp (Equiv.addRight (Pi.single l (1 : R))) (dart β S · l (-1)),
    ← prod_mul_distrib]
  --> ⊢ … = ∏ x, dart β S x l 1 * dart β S ((Equiv.addRight (Pi.single l 1)) x) l (-1)
  exact prod_congr rfl fun x _ => (dart_sq β S x l 1).symm

lemma star_pull {g : (Fin 3 → R) → Fin 3 → R} (hg : IsSym g) (S x l) :
    dart β (pull g S) x l 1 * dart β (pull g S) x l (-1) =
      dart β S (g x) l 1 * dart β S (g x) l (-1) := by
  have h (a k) (hk : k ≠ l) : g (x + Pi.single l a) k = g x k := by
    obtain ⟨v, e | e⟩ := hg k <;> simp [e, hk]
  obtain ⟨v, e | e⟩ := hg l
  --> v : R;  e : ∀ (x : Fin 3 → R), g x l = v + x l
  · have this (a) : g (x + Pi.single l a) = g x + Pi.single l a := by
      ext k; /-> k : Fin 3  ⊢ g (x + Pi.single l a) k = (g x + Pi.single l a) k -/ by_cases hk : k = l <;> simp [*, add_assoc]
    simp [dart, this]
  --> v : R;  e : ∀ (x : Fin 3 → R), g x l = v - x l
  · have this (a) : g (x + Pi.single l a) = g x + Pi.single l (-a) := by
      ext k; by_cases hk : k = l <;> simp [*]; /-> k : Fin 3;  hk : k = l  ⊢ v - (x l + a) = v - x l + -a -/ ring
    rw [mul_comm]; /-> ⊢ dart β (pull g S) x l (-1) * dart β (pull g S) x l 1 = dart β S (g x) l 1 * dart β S (g x) l (-1) -/ simp [dart, this]

lemma ET_pull {g : (Fin 3 → R) → Fin 3 → R} (hg : IsSym g) (f : Finset (Fin 3 → R) → ℝ) :
    ET β (fun S => f (pull g S)) = ET β f := by
  have hb := hg.inj.bijective_of_finite
  --> hb : Function.Bijective g
  have hp : (pull g).Injective := fun S T h => by
    --> S T : Finset (Fin 3 → R);  h : pull g S = pull g T  ⊢ S = T
    ext x
    --> x : Fin 3 → R  ⊢ x ∈ S ↔ x ∈ T
    obtain ⟨y, rfl⟩ := hb.2 x
    --> y : Fin 3 → R  ⊢ g y ∈ S ↔ g y ∈ T
    simpa [pull] using Finset.ext_iff.1 h y
  rw [ET_eq, ET_eq]
  --> ⊢ ((∑ S, f (pull g S) * (lat R β).wt univ S) / (lat R β).Z univ univ fun x => 1) = (∑ S, f S * (lat R β).wt univ S) / (lat R β).Z univ univ fun x => 1
  congr 1
  --> ⊢ ∑ S, f (pull g S) * (lat R β).wt univ S = ∑ S, f S * (lat R β).wt univ S
  refine Fintype.sum_bijective _ hp.bijective_of_finite _ _ fun S => ?_
  --> S : Finset (Fin 3 → R)
  --> ⊢ f (pull g S) * (lat R β).wt univ S = f (pull g S) * (lat R β).wt univ (pull g S)
  simp only [wt_darts, star_pull β hg]
  --> ⊢ f (pull g S) * ∏ x, ∏ l, dart β S x l 1 * dart β S x l (-1) = f (pull g S) * ∏ x, ∏ x_1, dart β S (g x) x_1 1 * dart β S (g x) x_1 (-1)
  rw [hb.prod_comp fun x => ∏ l, dart β S x l 1 * dart β S x l (-1)]

lemma ET_dlr [Nontrivial R] (x : Fin 3 → R) (f : Finset (Fin 3 → R) → ℝ)
    (hf : ∀ S, f (S ∆ {x}) = -f S) : ET β (fun S => f S * ∏ l,
      (sp S x - tt β l * sp S (x + Pi.single l 1)) * (sp S x - tt β l * sp S (x - Pi.single l 1))) = 0 := by
  let k (S : Finset (Fin 3 → R)) (l y) := (if y = x then 1 - tt β l * (lat R β).χ (y, l) S else 1) *
    (if y = x - Pi.single l 1 then 1 - tt β l * (lat R β).χ (y, l) S else 1) *
    (1 + tt β l * (lat R β).χ (y, l) S)
  have hk (S l y) : k (S ∆ {x}) l y = k S l y := by
    have : y + Pi.single l 1 ≠ y := by simp
    simp only [k, lat, eq_sub_iff_add_eq, sp_symmDiff]
    generalize y + Pi.single l 1 = z at *
    --> z : Fin 3 → R;  this : z ≠ y
    --> ⊢ ((if y = x then 1 - tt β l * (sp S y * sp {x} y * (sp S z * sp {x} z)) else 1) * if z = x then 1 - tt β l * (sp S y * sp {x} y * (sp S z * sp {x} z)) else 1) * (1 + tt β l * (sp S y * sp {x} y * (sp S z * sp {x} z))) = ((if y = x then 1 - tt β l * (sp S y * sp S z) else 1) * if z = x then 1 - tt β l * (sp S y * sp S z) else 1) * (1 + tt β l * (sp S y * sp S z))
    simp only [sp, mem_singleton]
    split_ifs <;> first | ring1 | simp_all
  have h := sum_flip (subset_univ {x}) fun S => f S * ∏ l, ∏ y, k S l y
  --> h : ∑ S ∈ univ.powerset, f (S ∆ {x}) * ∏ l, ∏ y, k (S ∆ {x}) l y = ∑ S ∈ univ.powerset, f S * ∏ l, ∏ y, k S l y
  simp only [hk, hf, neg_mul, sum_neg_distrib, powerset_univ, neg_eq_self] at h
  --> h : ∑ x, f x * ∏ x_1, ∏ x_2, k x x_1 x_2 = 0
  rw [ET_eq, div_eq_zero_iff, ← h]
  --> ⊢ ∑ S, (f S * …) * (lat R β).wt univ S = ∑ x, f x * ∏ x_1, ∏ x_2, k x x_1 x_2 ∨ ((lat R β).Z univ univ fun x => 1) = ∑ x, f x * ∏ x_1, ∏ x_2, k x x_1 x_2
  refine .inl (sum_congr rfl fun S _ => ?_)
  --> S : Finset (Fin 3 → R);  x✝ : S ∈ univ  ⊢ … = f S * ∏ x, ∏ x_1, k S x x_1
  rw [mul_assoc, Sys.wt, Fintype.prod_prod_type_right, ← prod_mul_distrib]
  --> ⊢ f S * ∏ x_1, (sp S x - tt β x_1 * sp S (x + Pi.single x_1 1)) * (sp S x - tt β x_1 * sp S (x - Pi.single x_1 1)) * ∏ x, (1 + (lat R β).t (x, x_1) * (lat R β).χ (x, x_1) S) = f S * ∏ x, ∏ x_1, k S x x_1
  congr 1
  --> ⊢ … = ∏ x, ∏ x_1, k S x x_1
  refine prod_congr rfl fun l _ => ?_
  --> l : Fin 3;  x✝ : l ∈ univ
  --> ⊢ (sp S x - tt β l * sp S (x + Pi.single l 1)) * (sp S x - tt β l * sp S (x - Pi.single l 1)) * ∏ x, (1 + (lat R β).t (x, l) * (lat R β).χ (x, l) S) = ∏ x, k S l x
  simp only [k, prod_mul_distrib, prod_ite_eq', mem_univ, if_true, lat, sub_add_cancel]
  --> ⊢ … * ∏ x, (1 + tt β l * (sp S x * sp S (x + Pi.single l 1))) = (1 - tt β l * (sp S x * sp S (x + Pi.single l 1))) * (1 - tt β l * (sp S (x - Pi.single l 1) * sp S x)) * ∏ x, (1 + tt β l * (sp S x * sp S (x + Pi.single l 1)))
  congr 1
  --> ⊢ (sp S x - tt β l * sp S (x + Pi.single l 1)) * (sp S x - tt β l * sp S (x - Pi.single l 1)) = (1 - tt β l * (sp S x * sp S (x + Pi.single l 1))) * (1 - tt β l * (sp S (x - Pi.single l 1) * sp S x))
  rcases sp_cases S x with h | h <;> rw [h] <;> ring

section RP
variable (i : Fin 3) (c : R) (h : R → Prop) [DecidablePred h] {α : Type}

def Dep (F : Finset (Fin 3 → R) → ℝ) : Prop :=
  ∀ S T, (∀ x : Fin 3 → R, h (x i) → sp S x = sp T x) → F S = F T

inductive Good : (α → α → Finset (Fin 3 → R) → ℝ) → Prop
  | sq (F : α → Finset (Fin 3 → R) → ℝ) : (∀ a, Dep i h (F a)) →
      Good fun a b S => F a (pull (refl i c) S) * F b S
  | add {k k'} : Good k → Good k' → Good (k + k')

variable {i c h}

lemma Good.congr {k k' : α → α → Finset (Fin 3 → R) → ℝ} (hk : Good i c h k)
    (e : ∀ a b S, k a b S = k' a b S) : Good i c h k' := by
  rwa [← funext₃ e]

lemma Good.mul {k k' : α → α → Finset (Fin 3 → R) → ℝ} (hk : Good i c h k) (hk' : Good i c h k') :
    Good i c h (k * k') := by
  induction hk with
  --> a✝¹ : Good i c h k✝;  a✝ : Good i c h k'✝;  a : Good i c h (k✝ * k');  b : Good i c h (k'✝ * k')
  --> ⊢ Good i c h ((k✝ + k'✝) * k')
  | add _ _ a b => rw [add_mul]; /-> ⊢ Good i c h (k✝ * k' + k'✝ * k') -/ exact a.add b
  | sq F hF =>
    --> F : α → Finset (Fin 3 → R) → ℝ;  hF : ∀ (a : α), Dep i h (F a)
    --> ⊢ Good i c h ((fun a b S => F a (pull (refl i c) S) * F b S) * k')
    induction hk' with
    --> a✝¹ : Good i c h k✝;  a✝ : Good i c h k'✝
    --> a : Good i c h ((fun a b S => F a (pull (refl i c) S) * F b S) * k✝)
    --> b : Good i c h ((fun a b S => F a (pull (refl i c) S) * F b S) * k'✝)
    --> ⊢ Good i c h ((fun a b S => F a (pull (refl i c) S) * F b S) * (k✝ + k'✝))
    | add _ _ a b => rw [mul_add]; /-> ⊢ Good i c h (… * k✝ + (fun a b S => F a (pull (refl i c) S) * F b S) * k'✝) -/ exact a.add b
    | sq G hG =>
      --> G : α → Finset (Fin 3 → R) → ℝ;  hG : ∀ (a : α), Dep i h (G a)
      --> ⊢ Good i c h ((fun a b S => F a (pull (refl i c) S) * F b S) * fun a b S => G a (pull (refl i c) S) * G b S)
      exact (Good.sq (F * G) fun a S T e => by simp [hF a S T e, hG a S T e]).congr
        fun a b S => by simp; /-> a b : α;  S : Finset (Fin 3 → R)  ⊢ F a (pull (refl i c) S) * G a (pull (refl i c) S) * (F b S * G b S) = F a (pull (refl i c) S) * F b S * (G a (pull (refl i c) S) * G b S) -/ ring

lemma Good.prod {ι : Type} (s : Finset ι) {k : ι → α → α → Finset (Fin 3 → R) → ℝ}
    (hk : ∀ j, Good i c h (k j)) : Good i c h fun a b S => ∏ j ∈ s, k j a b S :=
  (prod_induction (s := s) k _ (fun _ _ => Good.mul) ((Good.sq 1 fun _ _ _ _ => rfl).congr (by simp))
    fun j _ => hk j).congr (by simp)

lemma rp_base (h1 : ∀ z, h z ∨ h (c - z)) (h2 : ∀ z, h z → h (c - z) → c - z = z)
    {F : Finset (Fin 3 → R) → ℝ} (hF : Dep i h F) : 0 ≤ ∑ S, F (pull (refl i c) S) * F S := by
  let Λ : Finset (Fin 3 → R) := univ.filter fun x => ¬ h (c - x i)
  have fl (T) (f : Finset (Fin 3 → R) → ℝ) : ∑ S, f (S ∆ T) = ∑ S, f S := by
    simpa using sum_flip (subset_univ T) f
  have sp1 {T} (hT : T ∈ Λ.powerset) {x : Fin 3 → R} (hx : h (c - x i)) : sp T x = 1 :=
    if_neg fun m => (mem_filter.1 (mem_powerset.1 hT m)).2 hx
  have e1 (T) (hT : T ∈ Λ.powerset) (U) (hU : U ∈ Λ.powerset) :
      ∑ S, F (pull (refl i c) S ∆ T) * F (S ∆ U) = ∑ S, F (pull (refl i c) S) * F S := by
    conv_rhs => rw [← fl (pull (refl i c) T ∆ U)]
    --> ⊢ … = ∑ S, F (pull (refl i c) (S ∆ (pull (refl i c) T ∆ U))) * F (S ∆ (pull (refl i c) T ∆ U))
    refine sum_congr rfl fun S _ => congrArg₂ _ (hF _ _ fun x hx => ?_) (hF _ _ fun x hx => ?_)
    --> S : Finset (Fin 3 → R);  x✝ : S ∈ univ;  x : Fin 3 → R;  hx : h (x i)
    --> ⊢ sp (pull (refl i c) S ∆ T) x = sp (pull (refl i c) (S ∆ (pull (refl i c) T ∆ U))) x
    · simp [sp_symmDiff, sp1 hU, hx]
    --> S : Finset (Fin 3 → R);  x✝ : S ∈ univ;  x : Fin 3 → R;  hx : h (x i)
    --> ⊢ sp (S ∆ U) x = sp (S ∆ (pull (refl i c) T ∆ U)) x
    · simp [sp_symmDiff, sp1 hT, hx]
  have e2 (S) : ∑ T ∈ Λ.powerset, F (pull (refl i c) S ∆ T) = ∑ T ∈ Λ.powerset, F (S ∆ T) := by
    rw [← sum_flip (inter_subset_left (s₂ := pull (refl i c) S ∆ S))]
    --> ⊢ ∑ S_1 ∈ Λ.powerset, F (pull (refl i c) S ∆ (S_1 ∆ (Λ ∩ pull (refl i c) S ∆ S))) = ∑ T ∈ Λ.powerset, F (S ∆ T)
    refine sum_congr rfl fun T _ => hF _ _ fun x hx => if_congr ?_ rfl rfl
    --> T : Finset (Fin 3 → R);  x✝ : T ∈ Λ.powerset;  x : Fin 3 → R;  hx : h (x i)
    --> ⊢ x ∈ pull (refl i c) S ∆ (T ∆ (Λ ∩ pull (refl i c) S ∆ S)) ↔ x ∈ S ∆ T
    have this (h' : h (c - x i)) : refl i c x = x := by
      ext l; /-> l : Fin 3  ⊢ refl i c x l = x l -/ by_cases e : l = i <;> simp [refl, e, h2 _ hx h']
    simp only [mem_symmDiff, mem_inter, pull, Λ, mem_filter, mem_univ, true_and]
    --> ⊢ refl i c x ∈ S ∧ ¬(x ∈ T ∧ ¬(¬h (c - x i) ∧ (refl i c x ∈ S ∧ x ∉ S ∨ x ∈ S ∧ refl i c x ∉ S)) ∨ (¬h (c - x i) ∧ (refl i c x ∈ S ∧ x ∉ S ∨ x ∈ S ∧ refl i c x ∉ S)) ∧ x ∉ T) ∨ (x ∈ T ∧ ¬(¬h (c - x i) ∧ (refl i c x ∈ S ∧ x ∉ S ∨ x ∈ S ∧ refl i c x ∉ S)) ∨ (¬h (c - x i) ∧ (refl i c x ∈ S ∧ x ∉ S ∨ x ∈ S ∧ refl i c x ∉ S)) ∧ x ∉ T) ∧ refl i c x ∉ S ↔ x ∈ S ∧ x ∉ T ∨ x ∈ T ∧ x ∉ S
    by_cases h' : h (c - x i)
    --> h' : h (c - x i)
    · simp [h', this h']
    --> h' : ¬h (c - x i)
    · clear this; by_cases x ∈ S <;> by_cases x ∈ T <;> by_cases refl i c x ∈ S <;> simp [*]
  have : 0 ≤ ∑ S, (∑ T ∈ Λ.powerset, F (pull (refl i c) S ∆ T)) * ∑ T ∈ Λ.powerset, F (S ∆ T) :=
    sum_nonneg fun S _ => by rw [e2]; /-> S : Finset (Fin 3 → R);  x✝ : S ∈ univ  ⊢ 0 ≤ (∑ T ∈ Λ.powerset, F (S ∆ T)) * ∑ T ∈ Λ.powerset, F (S ∆ T) -/ exact mul_self_nonneg _
  simp only [sum_mul_sum] at this
  --> this : 0 ≤ ∑ x, ∑ i_1 ∈ Λ.powerset, ∑ j ∈ Λ.powerset, F (pull (refl i c) x ∆ i_1) * F (x ∆ j)
  rw [sum_comm, sum_congr rfl fun T hT => sum_comm.trans (sum_congr rfl (e1 T hT))] at this
  --> this : 0 ≤ ∑ T ∈ Λ.powerset, ∑ x ∈ Λ.powerset, ∑ S, F (pull (refl i c) S) * F S
  simpa using this

lemma Good.psd (h1 : ∀ z, h z ∨ h (c - z)) (h2 : ∀ z, h z → h (c - z) → c - z = z)
    {k : α → α → Finset (Fin 3 → R) → ℝ} (hk : Good i c h k) (s : Finset α) (u : α → ℝ) :
    0 ≤ ∑ a ∈ s, ∑ b ∈ s, u a * u b * ∑ S, k a b S := by
  induction hk with
  --> a✝¹ : Good i c h k✝;  a✝ : Good i c h k'✝;  a : 0 ≤ ∑ a ∈ s, ∑ b ∈ s, u a * u b * ∑ S, k✝ a b S
  --> b : 0 ≤ ∑ a ∈ s, ∑ b ∈ s, u a * u b * ∑ S, k'✝ a b S
  --> ⊢ 0 ≤ ∑ a ∈ s, ∑ b ∈ s, u a * u b * ∑ S, (k✝ + k'✝) a b S
  | add _ _ a b => simpa only [Pi.add_apply, sum_add_distrib, mul_add] using add_nonneg a b
  | sq F hF =>
    --> F : α → Finset (Fin 3 → R) → ℝ;  hF : ∀ (a : α), Dep i h (F a)
    --> ⊢ 0 ≤ ∑ a ∈ s, ∑ b ∈ s, u a * u b * ∑ S, (fun a b S => F a (pull (refl i c) S) * F b S) a b S
    refine (rp_base (i := i) h1 h2 (F := fun S => ∑ a ∈ s, u a * F a S)
      fun S T e => by simp only [hF _ S T e]).trans_eq ?_
    --> ⊢ ∑ S, (∑ a ∈ s, u a * F a (pull (refl i c) S)) * ∑ a ∈ s, u a * F a S = …
    simp only [sum_mul_sum]
    --> ⊢ ∑ x, ∑ i_1 ∈ s, ∑ j ∈ s, u i_1 * F i_1 (pull (refl i c) x) * (u j * F j x) = ∑ x ∈ s, ∑ x_1 ∈ s, u x * u x_1 * ∑ x_2, F x (pull (refl i c) x_2) * F x_1 x_2
    rw [sum_comm]
    --> ⊢ ∑ y ∈ s, ∑ x, ∑ j ∈ s, u y * F y (pull (refl i c) x) * (u j * F j x) = …
    refine sum_congr rfl fun a _ => sum_comm.trans (sum_congr rfl fun b _ => ?_)
    --> a : α;  x✝¹ : a ∈ s;  b : α;  x✝ : b ∈ s
    --> ⊢ ∑ x, u a * F a (pull (refl i c) x) * (u b * F b x) = u a * u b * ∑ x, F a (pull (refl i c) x) * F b x
    rw [mul_sum]; /-> ⊢ ∑ x, u a * F a (pull (refl i c) x) * (u b * F b x) = ∑ i_1, u a * u b * (F a (pull (refl i c) i_1) * F b i_1) -/ exact sum_congr rfl fun S _ => by ring

end RP

/-- A reflection of the cycle, with a coordinate adapted to it. -/
structure Cut (R : Type) [CommRing R] (c : R) (r M : ℕ) where
  v : R → ℕ
  hr : r ≤ 1 ∧ 3 ≤ M
  inj : ∀ z z', z = z' ↔ v z = v z'
  fact : ∀ z, v z < 2 * M ∧ (v (z + 1) = v z + 1 ∧ v z + 1 < 2 * M ∨ v (z + 1) = 0 ∧ v z + 1 = 2 * M) ∧
    v (c - z) < 2 * M ∧ (v (c - z) + v z = r ∨ v (c - z) + v z = 2 * M + r)

variable {c : R} {r M : ℕ} (C : Cut R c r M)

abbrev Cut.h (z : R) : Prop := r ≤ C.v z ∧ C.v z ≤ M
abbrev Cut.d (z : R) : Prop := r = 1 ∧ (C.v z = 0 ∨ C.v z = M + 1)

def kap (i : Fin 3) : ℝ := tt β i + 1 / tt β i

variable {β}

lemma tt_pos (hβ : 0 < β) (i : Fin 3) : 0 < tt β i := by
  have := coupling_pos i
  --> this : 0 < Problem.coupling i
  rw [tt, Real.tanh_eq_sinh_div_cosh]; /-> ⊢ 0 < Real.sinh (|β| * Problem.coupling i) / Real.cosh (|β| * Problem.coupling i) -/ positivity

variable (β) in
def siteK (i : Fin 3) (x : Fin 3 → R) (A B S : Finset (Fin 3 → R)) : ℝ :=
  (if x ∈ A then if x ∈ B ∧ C.d (x i) then kap β i * sp S x - sp S (refl i c x)
    else sp S (refl i c x) else 1) * (if x ∈ B then sp S x else 1) *
    ∏ l, dart β S x l 1 * dart β S x l (-1)

lemma good_site (hβ : 0 < β) (i : Fin 3) {α : Type} (A : α → Finset (Fin 3 → R))
    (hA : ∀ a, ∀ x ∈ A a, C.h (x i) ∨ C.d (x i)) (x : Fin 3 → R) (hx : C.h (x i)) :
    Good i c C.h fun a b S => siteK β C i x (A a) (A b) S *
      if C.h (c - x i) then 1 else siteK β C i (refl i c x) (A a) (A b) S := by
  have f0 := C.hr
  --> f0 : r ≤ 1 ∧ 3 ≤ M
  have f1 := C.fact (x i)
  --> f1 : C.v (x i) < 2 * M ∧ (C.v (x i + 1) = C.v (x i) + 1 ∧ C.v (x i) + 1 < 2 * M ∨ C.v (x i + 1) = 0 ∧ C.v (x i) + 1 = 2 * M) ∧ C.v (c - x i) < 2 * M ∧ (C.v (c - x i) + C.v (x i) = r ∨ C.v (c - x i) + C.v (x i) = 2 * M + r)
  have f2 := C.fact (x i + -1)
  --> f2 : C.v (x i + -1) < 2 * M ∧ (C.v (x i + -1 + 1) = C.v (x i + -1) + 1 ∧ C.v (x i + -1) + 1 < 2 * M ∨ C.v (x i + -1 + 1) = 0 ∧ C.v (x i + -1) + 1 = 2 * M) ∧ C.v (c - (x i + -1)) < 2 * M ∧ (C.v (c - (x i + -1)) + C.v (x i + -1) = r ∨ C.v (c - (x i + -1)) + C.v (x i + -1) = 2 * M + r)
  rw [neg_add_cancel_right] at f2
  --> f2 : C.v (x i + -1) < 2 * M ∧ (C.v (x i) = C.v (x i + -1) + 1 ∧ C.v (x i + -1) + 1 < 2 * M ∨ C.v (x i) = 0 ∧ C.v (x i + -1) + 1 = 2 * M) ∧ …
  have hd : ¬ C.d (x i) := by unfold Cut.d Cut.h at *; /-> hA : ∀ (a : α), ∀ x ∈ A a, r ≤ C.v (x i) ∧ C.v (x i) ≤ M ∨ r = 1 ∧ (C.v (x i) = 0 ∨ C.v (x i) = M + 1);  hx : r ≤ C.v (x i) ∧ C.v (x i) ≤ M  ⊢ ¬(r = 1 ∧ (C.v (x i) = 0 ∨ C.v (x i) = M + 1)) -/ omega
  obtain ⟨ε, hε, hh, hc⟩ : ∃ ε : R, (ε = 1 ∨ ε = -1) ∧ C.h (x i + ε) ∧ (c - x i = x i ∨ ¬ C.h (c - x i) ∧
      (C.h (x i + -ε) ∧ ¬ C.d (c - x i) ∨ c - x i = x i + -ε ∧ C.d (c - x i))) := by
    simp only [exists_eq_or_imp, exists_eq_left, neg_neg]
    --> ⊢ C.h (x i + 1) ∧ (c - x i = x i ∨ ¬C.h (c - x i) ∧ (C.h (x i + -1) ∧ ¬C.d (c - x i) ∨ c - x i = x i + -1 ∧ C.d (c - x i))) ∨ C.h (x i + -1) ∧ (c - x i = x i ∨ ¬C.h (c - x i) ∧ (C.h (x i + 1) ∧ ¬C.d (c - x i) ∨ c - x i = x i + 1 ∧ C.d (c - x i)))
    simp only [C.inj, Cut.h, Cut.d] at hx ⊢
    --> hx : r ≤ C.v (x i) ∧ C.v (x i) ≤ M  ⊢ (long)
    by_cases C.v (x i) = M
    --> h✝ : C.v (x i) = M  ⊢ (long)
    · right; /-> ⊢ (r ≤ C.v (x i + -1) ∧ C.v (x i + -1) ≤ M) ∧ (C.v (c - x i) = C.v (x i) ∨ ¬(r ≤ C.v (c - x i) ∧ C.v (c - x i) ≤ M) ∧ ((r ≤ C.v (x i + 1) ∧ C.v (x i + 1) ≤ M) ∧ ¬(r = 1 ∧ (C.v (c - x i) = 0 ∨ C.v (c - x i) = M + 1)) ∨ C.v (c - x i) = C.v (x i + 1) ∧ r = 1 ∧ (C.v (c - x i) = 0 ∨ C.v (c - x i) = M + 1))) -/ omega
    --> h✝ : ¬C.v (x i) = M  ⊢ (long)
    · left; /-> ⊢ (r ≤ C.v (x i + 1) ∧ C.v (x i + 1) ≤ M) ∧ (C.v (c - x i) = C.v (x i) ∨ ¬(r ≤ C.v (c - x i) ∧ C.v (c - x i) ≤ M) ∧ ((r ≤ C.v (x i + -1) ∧ C.v (x i + -1) ≤ M) ∧ ¬(r = 1 ∧ (C.v (c - x i) = 0 ∨ C.v (c - x i) = M + 1)) ∨ C.v (c - x i) = C.v (x i + -1) ∧ r = 1 ∧ (C.v (c - x i) = 0 ∨ C.v (c - x i) = M + 1))) -/ omega
  clear f0 f1 f2
  let P (S : Finset (Fin 3 → R)) (x) := ∏ l ∈ univ.erase i, dart β S x l 1 * dart β S x l (-1)
  have e1 (S x) : ∏ l, dart β S x l 1 * dart β S x l (-1) = dart β S x i ε * dart β S x i (-ε) * P S x := by
    rw [← mul_prod_erase _ _ (mem_univ i)]
    --> ⊢ dart β S x i 1 * dart β S x i (-1) * ∏ x_1 ∈ univ.erase i, dart β S x x_1 1 * dart β S x x_1 (-1) = …
    rcases hε with rfl | rfl
    --> hh : C.h (x✝ i + 1)
    --> hc : c - x✝ i = x✝ i ∨ ¬C.h (c - x✝ i) ∧ (C.h (x✝ i + -1) ∧ ¬C.d (c - x✝ i) ∨ c - x✝ i = x✝ i + -1 ∧ C.d (c - x✝ i))
    --> ⊢ … = dart β S x i 1 * dart β S x i (-1) * P S x
    · rfl
    --> hh : C.h (x✝ i + -1)
    --> hc : c - x✝ i = x✝ i ∨ ¬C.h (c - x✝ i) ∧ (C.h (x✝ i + - -1) ∧ ¬C.d (c - x✝ i) ∨ c - x✝ i = x✝ i + - -1 ∧ C.d (c - x✝ i))
    --> ⊢ … = dart β S x i (-1) * dart β S x i (- -1) * P S x
    · rw [neg_neg, mul_comm (dart β S x i 1)]
  have e2 (S) : P (pull (refl i c) S) x = P S (refl i c x) := by
    simp only [P, star_pull β (isSym_refl i c)]
  have e3 (S a) : dart β (pull (refl i c) S) x i a = dart β S (refl i c x) i (-a) := by
    simp [dart, refl_add]
  have d1 (l a) (ha : C.h ((x + Pi.single l a : Fin 3 → R) i)) : Dep i C.h (dart β · x l a) :=
    fun S T e => by simp only [dart, e _ hx, e _ ha]
  have d2 : Dep i C.h (P · x) := fun S T e => prod_congr rfl fun l hl => by
    --> S T : Finset (Fin 3 → R);  e : ∀ (x : Fin 3 → R), C.h (x i) → sp S x = sp T x;  l : Fin 3
    --> hl : l ∈ univ.erase i  ⊢ dart β S x l 1 * dart β S x l (-1) = dart β T x l 1 * dart β T x l (-1)
    have this (a) := d1 l a (by simpa [(ne_of_mem_erase hl).symm] using hx) S T e
    --> this : ∀ (a : R), (fun x_1 => dart β x_1 x l a) S = (fun x_1 => dart β x_1 x l a) T
    simp only [this]
  have d3 := d1 i ε (by simpa using hh)
  --> d3 : Dep i C.h fun x_1 => dart β x_1 x i ε
  simp only [siteK, e1, hd, and_false, if_false, refl_same, refl_refl]
  obtain hc | ⟨hn, ⟨h1, h2⟩ | ⟨h1, h2⟩⟩ := hc
  --> hc : c - x i = x i  ⊢ (long)
  · have : refl i c x = x := by ext l; by_cases e : l = i <;> simp [refl, e, hc]
    refine (Good.sq (fun a S => (if x ∈ A a then sp S x else 1) * dart β S x i ε * √(P S x))
      fun a S T e => by simp only [d2 S T e, d3 S T e, e _ hx]).congr fun a b S => ?_
    --> a b : α;  S : Finset (Fin 3 → R)  ⊢ (long)
    have p : 0 ≤ P S x := by unfold P dart; /-> ⊢ 0 ≤ ∏ l ∈ univ.erase i, √(1 + tt β l * (sp S x * sp S (x + Pi.single l 1))) * √(1 + tt β l * (sp S x * sp S (x + Pi.single l (-1)))) -/ positivity
    simp only [e2, e3, sp_pull, this, hc, if_pos hx]
    --> ⊢ (if x ∈ A a then sp S x else 1) * dart β S x i (-ε) * √(P S x) * ((if x ∈ A b then sp S x else 1) * dart β S x i ε * √(P S x)) = ((if x ∈ A a then sp S x else 1) * if x ∈ A b then sp S x else 1) * (dart β S x i ε * dart β S x i (-ε) * P S x) * 1
    conv_rhs => rw [← Real.mul_self_sqrt p]
    --> ⊢ … = … * (dart β S x i ε * dart β S x i (-ε) * (√(P S x) * √(P S x))) * 1
    ring
  --> hn : ¬C.h (c - x i);  h1 : C.h (x i + -ε);  h2 : ¬C.d (c - x i)  ⊢ (long)
  · have this (a) : refl i c x ∉ A a := fun m => by
      --> a : α;  m : refl i c x ∈ A a  ⊢ False
      have := hA a _ m
      --> this : C.h (refl i c x i) ∨ C.d (refl i c x i)
      rw [refl_same] at this; /-> this : C.h (c - x i) ∨ C.d (c - x i) -/ exact this.elim hn h2
    have d4 := d1 i (-ε) (by simpa using h1)
    --> d4 : Dep i C.h fun x_1 => dart β x_1 x i (-ε)  ⊢ (long)
    refine (Good.sq (fun a S => (if x ∈ A a then sp S x else 1) * dart β S x i ε * dart β S x i (-ε) * P S x)
      fun a S T e => by simp only [d2 S T e, d3 S T e, d4 S T e, e _ hx]).congr fun a b S => ?_
    --> a b : α;  S : Finset (Fin 3 → R)  ⊢ (long)
    simp only [e2, e3, sp_pull, this, hn, if_false, neg_neg]
    --> ⊢ (if x ∈ A a then sp S (refl i c x) else 1) * dart β S (refl i c x) i (-ε) * dart β S (refl i c x) i ε * P S (refl i c x) * ((if x ∈ A b then sp S x else 1) * dart β S x i ε * dart β S x i (-ε) * P S x) = ((if x ∈ A a then sp S (refl i c x) else 1) * if x ∈ A b then sp S x else 1) * (dart β S x i ε * dart β S x i (-ε) * P S x) * (1 * 1 * (dart β S (refl i c x) i ε * dart β S (refl i c x) i (-ε) * P S (refl i c x)))
    ring
  --> hn : ¬C.h (c - x i);  h1 : c - x i = x i + -ε;  h2 : C.d (c - x i)  ⊢ (long)
  · have ex : refl i c x = x + Pi.single i (-ε) := by
      ext l; /-> l : Fin 3  ⊢ refl i c x l = (x + Pi.single i (-ε)) l -/ by_cases e : l = i <;> simp [refl, e, h1]
    obtain ⟨q, hq, ht⟩ : ∃ q : ℝ, 0 < q ∧ tt β i = q * q :=
      ⟨_, Real.sqrt_pos.2 (tt_pos hβ i), (Real.mul_self_sqrt (tt_nonneg β i)).symm⟩
    refine ((Good.sq (fun a S => (if x ∈ A a then sp S x else 1) * dart β S x i ε * P S x)
      fun a S T e => by simp only [d2 S T e, d3 S T e, e _ hx]).mul
      ((Good.sq (fun a S => if refl i c x ∈ A a then tt β i * sp S x else 1)
        fun a S T e => by simp only [e _ hx]).add
      (Good.sq (fun a S => if refl i c x ∈ A a then 1 / q else q * sp S x)
        fun a S T e => by simp only [e _ hx]))).congr fun a b S => ?_
    --> a b : α;  S : Finset (Fin 3 → R)  ⊢ (long)
    have e4 := dart_sq β S x i (-ε)
    --> e4 : dart β S x i (-ε) * dart β S (x + Pi.single i (-ε)) i (- -ε) = 1 + tt β i * (sp S x * sp S (x + Pi.single i (-ε)))
    --> ⊢ (long)
    rw [← ex, neg_neg] at e4
    --> e4 : dart β S x i (-ε) * dart β S (refl i c x) i ε = 1 + tt β i * (sp S x * sp S (refl i c x))
    --> ⊢ (long)
    simp only [e2, e3, sp_pull, hn, eq_true h2, and_true, if_false, Pi.mul_apply, Pi.add_apply]
    generalize refl i c x = y at *
    --> y : Fin 3 → R;  e2 : ∀ (S : Finset (Fin 3 → R)), P (pull (refl i c) S) x = P S y
    --> e3 : ∀ (S : Finset (Fin 3 → R)) (a : R), dart β (pull (refl i c) S) x i a = dart β S y i (-a)
    --> ex : y = x + Pi.single i (-ε)
    --> e4 : dart β S x i (-ε) * dart β S y i ε = 1 + tt β i * (sp S x * sp S y)  ⊢ (long)
    trans (if x ∈ A a then sp S y else 1) * dart β S y i (-ε) * P S y *
      ((if x ∈ A b then sp S x else 1) * dart β S x i ε * P S x) *
      ((if y ∈ A a then if y ∈ A b then kap β i * sp S y - sp S x else sp S x else 1) *
        (if y ∈ A b then sp S y else 1) * (dart β S x i (-ε) * dart β S y i ε))
    · congr 1
      --> ⊢ (((if y ∈ A a then tt β i * sp S y else 1) * if y ∈ A b then tt β i * sp S x else 1) + (if y ∈ A a then 1 / q else q * sp S y) * if y ∈ A b then 1 / q else q * sp S x) = ((if y ∈ A a then if y ∈ A b then kap β i * sp S y - sp S x else sp S x else 1) * if y ∈ A b then sp S y else 1) * (dart β S x i (-ε) * dart β S y i ε)
      rw [e4, kap, ht]
      --> ⊢ (((if y ∈ A a then q * q * sp S y else 1) * if y ∈ A b then q * q * sp S x else 1) + …) = ((if y ∈ A a then if y ∈ A b then (q * q + 1 / (q * q)) * sp S y - sp S x else sp S x else 1) * if y ∈ A b then sp S y else 1) * (1 + q * q * (sp S x * sp S y))
      unfold sp; split_ifs <;> field_simp <;> ring
    · ring

lemma ET_rp (hβ : 0 < β) (i : Fin 3) :
    PSD (fun A : Finset (Fin 3 → R) => ∀ x ∈ A, C.h (x i) ∨ C.d (x i)) fun A B => ET β fun S =>
      (∏ x ∈ A, if x ∈ B ∧ C.d (x i) then kap β i * sp S x - sp S (refl i c x) else sp S (refl i c x)) *
        ∏ x ∈ B, sp S x := by
  intro ι s A u hA
  --> ι : Type;  s : Finset ι;  A : ι → Finset (Fin 3 → R);  u : ι → ℝ
  --> hA : ∀ a ∈ s, (fun A => ∀ x ∈ A, C.h (x i) ∨ C.d (x i)) (A a)
  --> ⊢ 0 ≤ ∑ a ∈ s, ∑ b ∈ s, u a * u b * (fun A B => …) (A a) (A b)
  have hg (x : Fin 3 → R) : Good i c C.h fun (a b : s) S =>
      (if C.h (x i) then siteK β C i x (A a) (A b) S else 1) *
      if C.h (c - x i) then 1 else siteK β C i (refl i c x) (A a) (A b) S := by
    by_cases hx : C.h (x i)
    --> hx : C.h (x i)
    · simpa only [if_pos hx] using good_site C hβ i (fun a : s => A a) (fun a => hA a a.2) x hx
    --> hx : ¬C.h (x i)
    · have : C.h (c - x i) := by have := C.fact (x i); have := C.hr; unfold Cut.h at *; /-> hA : ∀ a ∈ s, (fun A => ∀ x ∈ A, r ≤ C.v (x i) ∧ C.v (x i) ≤ M ∨ C.d (x i)) (A a);  hx : ¬(r ≤ C.v (x i) ∧ C.v (x i) ≤ M);  this✝ : C.v (x i) < 2 * M ∧ (C.v (x i + 1) = C.v (x i) + 1 ∧ C.v (x i) + 1 < 2 * M ∨ C.v (x i + 1) = 0 ∧ C.v (x i) + 1 = 2 * M) ∧ C.v (c - x i) < 2 * M ∧ (C.v (c - x i) + C.v (x i) = r ∨ C.v (c - x i) + C.v (x i) = 2 * M + r);  this : r ≤ 1 ∧ 3 ≤ M  ⊢ r ≤ C.v (c - x i) ∧ C.v (c - x i) ≤ M -/ omega
      exact (Good.sq 1 fun _ _ _ _ => rfl).congr (by simp [if_neg hx, if_pos this])
  have := (Good.prod univ hg).psd
    (fun z => by have := C.fact z; have := C.hr; unfold Cut.h; /-> z : R;  this✝ : C.v z < 2 * M ∧ (C.v (z + 1) = C.v z + 1 ∧ C.v z + 1 < 2 * M ∨ C.v (z + 1) = 0 ∧ C.v z + 1 = 2 * M) ∧ C.v (c - z) < 2 * M ∧ (C.v (c - z) + C.v z = r ∨ C.v (c - z) + C.v z = 2 * M + r);  this : r ≤ 1 ∧ 3 ≤ M  ⊢ r ≤ C.v z ∧ C.v z ≤ M ∨ r ≤ C.v (c - z) ∧ C.v (c - z) ≤ M -/ omega)
    (fun z => by have := C.fact z; have := C.hr; rw [C.inj]; unfold Cut.h; omega) univ (u ·)
  --> this : 0 ≤ ∑ a, ∑ b, u ↑a * u ↑b * ∑ S, ∏ j, (if C.h (j i) then siteK β C i j (A ↑a) (A ↑b) S else 1) * if C.h (c - j i) then 1 else siteK β C i (refl i c j) (A ↑a) (A ↑b) S
  refine (div_nonneg this ((lat R β).Z_pos univ univ).le).trans_eq ?_
  --> ⊢ ((∑ a, ∑ b, u ↑a * u ↑b * ∑ S, ∏ j, (if C.h (j i) then siteK β C i j (A ↑a) (A ↑b) S else 1) * if C.h (c - j i) then 1 else siteK β C i (refl i c j) (A ↑a) (A ↑b) S) / (lat R β).Z univ univ fun x => 1) = …
  simp only [ET_eq, ← mul_div_assoc, ← sum_div, ← sum_coe_sort s]
  --> ⊢ … = (∑ i_1, ∑ i_2, u ↑i_1 * u ↑i_2 * ∑ S, ((∏ x ∈ A ↑i_1, if x ∈ A ↑i_2 ∧ C.d (x i) then … else sp S (refl i c x)) * ∏ x ∈ A ↑i_2, sp S x) * (lat R β).wt univ S) / (lat R β).Z univ univ fun x => 1
  congr! 5 with a _ b _ S
  --> a : ↥s;  a✝² : a ∈ univ;  b : ↥s;  a✝¹ : b ∈ univ;  S : Finset (Fin 3 → R);  a✝ : S ∈ univ
  --> ⊢ (∏ j, …) = ((∏ x ∈ A ↑a, if x ∈ A ↑b ∧ C.d (x i) then … else sp S (refl i c x)) * ∏ x ∈ A ↑b, sp S x) * (lat R β).wt univ S
  rw [prod_mul_distrib, mul_comm, ← (isSym_refl i c).inj.bijective_of_finite.prod_comp,
    ← prod_mul_distrib, wt_darts, ← Fintype.prod_ite_mem (A a), ← Fintype.prod_ite_mem (A b),
    ← prod_mul_distrib, ← prod_mul_distrib]
  --> ⊢ (∏ x, (if C.h (c - refl i c x i) then 1 else siteK β C i (refl i c (refl i c x)) (A ↑a) (A ↑b) S) * if C.h (x i) then siteK β C i x (A ↑a) (A ↑b) S else 1) = ∏ x, ((if x ∈ A ↑a then … else 1) * if x ∈ A ↑b then sp S x else 1) * ∏ l, dart β S x l 1 * dart β S x l (-1)
  refine prod_congr rfl fun x _ => Eq.trans (b := siteK β C i x (A a) (A b) S) ?_ rfl
  --> x : Fin 3 → R;  x✝ : x ∈ univ  ⊢ (… * …) = siteK β C i x (A ↑a) (A ↑b) S
  simp only [refl_same, refl_refl, sub_sub_cancel]
  --> ⊢ ((if C.h (x i) then 1 else siteK β C i x (A ↑a) (A ↑b) S) * …) = siteK β C i x (A ↑a) (A ↑b) S
  split_ifs <;> simp

end
end Ising

end

section -- U.Chess


/-! Gaussian domination on the torus, with the sharp constant. -/

namespace Ising
open Finset
noncomputable section

lemma chess {E : Type} [Fintype E] (q : E → E → ℝ) (hq : ∀ e f, q e f = q f e)
    (H : ∀ e₀, ∃ (ρ : E → E) (s : E → ℝ) (P : E → Prop), (∀ e, ρ (ρ e) = e) ∧ (∀ e, s (ρ e) = s e) ∧
      (∀ e, s e = 1 ∨ s e = -1) ∧ (∀ e, P e ∨ P (ρ e)) ∧ (∀ e, P e → P (ρ e) → ρ e = e ∧ s e = -1) ∧
      (P e₀ ∧ P (ρ e₀)) ∧ (∀ e f, s e * s f * q (ρ e) (ρ f) = q e f) ∧
      PSD P fun e f => -(s e * q (ρ e) f)) (φ₀ : E → ℝ) : 0 ≤ ∑ e, ∑ f, φ₀ e * φ₀ f * q e f := by
  classical
  let Q (φ ψ : E → ℝ) := ∑ e, ∑ f, φ e * ψ f * q e f
  let N (φ : E → ℝ) : ℕ := ∑ e, if φ e = 0 then 0 else 1
  let X : Finset ℝ := insert 0 (univ.image φ₀ ∪ univ.image (-φ₀ ·))
  have X0 : 0 ∈ X := by simp [X]
  have Xn (x) (hx : x ∈ X) : -x ∈ X := by simp [X] at hx ⊢; /-> hx : x = 0 ∨ (∃ a, φ₀ a = x) ∨ ∃ a, -φ₀ a = x  ⊢ x = 0 ∨ (∃ a, φ₀ a = -x) ∨ ∃ a, φ₀ a = x -/ grind
  obtain ⟨φ, hφ, hm⟩ := (Fintype.piFinset fun _ : E => X).exists_min_image
    (fun φ => toLex (Q φ φ, N φ)) ⟨0, by simp [X0]⟩
  --> φ : E → ℝ;  hφ : φ ∈ Fintype.piFinset fun x => X
  --> hm : ∀ x' ∈ Fintype.piFinset fun x => X, toLex (Q φ φ, N φ) ≤ toLex (Q x' x', N x')
  simp only [Fintype.mem_piFinset, Prod.Lex.toLex_le_toLex'] at hφ hm
  --> hφ : ∀ (a : E), φ a ∈ X
  --> hm : ∀ (x' : E → ℝ), (∀ (a : E), x' a ∈ X) → Q φ φ ≤ Q x' x' ∧ (Q φ φ = Q x' x' → N φ ≤ N x')
  refine le_trans ?_ (hm φ₀ (by simp [X])).1
  --> ⊢ 0 ≤ Q φ φ
  suffices ∀ e, φ e = 0 by simp [Q, this]
  by_contra! ⟨e₀, h₀⟩
  --> e₀ : E;  h₀ : φ e₀ ≠ 0  ⊢ False
  obtain ⟨ρ, s, P, hρ, hs, s1, P1, P2, P0, hi, hp⟩ := H e₀
  --> ρ : E → E;  s : E → ℝ;  P : E → Prop;  hρ : ∀ (e : E), ρ (ρ e) = e;  hs : ∀ (e : E), s (ρ e) = s e
  --> s1 : ∀ (e : E), s e = 1 ∨ s e = -1;  P1 : ∀ (e : E), P e ∨ P (ρ e)
  --> P2 : ∀ (e : E), P e → P (ρ e) → ρ e = e ∧ s e = -1;  P0 : P e₀ ∧ P (ρ e₀)
  --> hi : ∀ (e f : E), s e * s f * q (ρ e) (ρ f) = q e f;  hp : PSD P fun e f => -(s e * q (ρ e) f)
  have sρ {M : Type} [AddCommMonoid M] (f : E → M) : ∑ e, f (ρ e) = ∑ e, f e :=
    (Function.Involutive.bijective hρ).sum_comp f
  let T (φ : E → ℝ) (e) := s e * φ (ρ e)
  have Qs (φ ψ) : Q φ ψ = Q ψ φ := sum_comm.trans
    (sum_congr rfl fun e _ => sum_congr rfl fun f _ => by rw [hq]; /-> hφ : ∀ (a : E), φ✝ a ∈ X;  hm : ∀ (x' : E → ℝ), (∀ (a : E), x' a ∈ X) → Q φ✝ φ✝ ≤ Q x' x' ∧ (Q φ✝ φ✝ = Q x' x' → N φ✝ ≤ N x');  h₀ : φ✝ e₀ ≠ 0;  ψ : E → ℝ;  e : E;  x✝¹ : e ∈ univ;  f : E;  x✝ : f ∈ univ  ⊢ φ f * ψ e * q e f = ψ e * φ f * q e f -/ ring)
  have Qa (φ ψ χ) : Q (φ + ψ) χ = Q φ χ + Q ψ χ := by simp [Q, add_mul, sum_add_distrib]
  have Qn (φ χ) : Q (-φ) χ = -Q φ χ := by simp [Q]
  have Qa' (φ ψ χ) : Q χ (φ + ψ) = Q χ φ + Q χ ψ := by simp only [Qs χ, Qa]
  have Qn' (φ χ) : Q χ (-φ) = -Q χ φ := by simp [Q]
  have QT (φ ψ) : Q (T φ) (T ψ) = Q φ ψ := (sρ _).symm.trans <| sum_congr rfl fun e _ =>
    (sρ _).symm.trans <| sum_congr rfl fun f _ => by simp only [T, hρ, hs, ← hi e f]; /-> hφ : ∀ (a : E), φ✝ a ∈ X;  hm : ∀ (x' : E → ℝ), (∀ (a : E), x' a ∈ X) → Q φ✝ φ✝ ≤ Q x' x' ∧ (Q φ✝ φ✝ = Q x' x' → N φ✝ ≤ N x');  h₀ : φ✝ e₀ ≠ 0;  ψ : E → ℝ;  e : E;  x✝¹ : e ∈ univ;  f : E;  x✝ : f ∈ univ  ⊢ s e * φ e * (s f * ψ f) * q (ρ e) (ρ f) = φ e * ψ f * (s e * s f * q (ρ e) (ρ f)) -/ ring
  have Te (φ e) : T φ e = φ (ρ e) ∨ T φ e = -φ (ρ e) := by rcases s1 e with h | h <;> simp [T, h]
  have TT (φ) : T (T φ) = φ := by ext e; /-> e : E  ⊢ T (T φ) e = φ e -/ rcases s1 e with h | h <;> simp [T, h, hs, hρ]
  let cut (φ : E → ℝ) (e) := if P (ρ e) then 0 else φ e
  let z (e) := if P e ∧ P (ρ e) then φ e else 0
  have Tz : T z = -z := by
    ext e; /-> e : E  ⊢ T z e = (-z) e -/ by_cases a : P e <;> by_cases b : P (ρ e) <;> simp [T, z, hρ, a, b, P2]
  have dec : cut φ + T (cut (T φ)) + z = φ := by
    ext e
    --> e : E  ⊢ (cut φ + T (cut (T φ)) + z) e = φ e
    have := P1 e
    --> this : P e ∨ P (ρ e)
    by_cases a : P e <;> by_cases b : P (ρ e) <;> rcases s1 e with h | h <;>
      simp [T, z, cut, hρ, a, b, hs, h] at this ⊢
  have rp (ψ : E → ℝ) (h : ∀ e, ¬ P e → ψ e = 0) : Q (T ψ) ψ ≤ 0 := by
    have := hp E (univ.filter P) id ψ (by simp)
    --> this : 0 ≤ ∑ a with P a, ∑ b with P b, ψ a * ψ b * (fun e f => -(s e * q (ρ e) f)) (id a) (id b)
    simp only [mul_neg, sum_neg_distrib, neg_nonneg] at this
    --> this : ∑ x with P x, ∑ x_1 with P x_1, ψ x * ψ x_1 * (s (id x) * q (ρ (id x)) (id x_1)) ≤ 0
    refine le_of_eq_of_le ((sρ _).symm.trans ?_) this
    --> ⊢ ∑ e, ∑ f, T ψ (ρ e) * ψ f * q (ρ e) f = ∑ x with P x, ∑ x_1 with P x_1, ψ x * ψ x_1 * (s (id x) * q (ρ (id x)) (id x_1))
    simp only [sum_filter, ite_sum_zero]
    --> ⊢ … = ∑ x, ∑ x_1, if P x then if P x_1 then … else 0 else 0
    refine sum_congr rfl fun e _ => sum_congr rfl fun f _ => ?_
    --> e : E;  x✝¹ : e ∈ univ;  f : E;  x✝ : f ∈ univ
    --> ⊢ T ψ (ρ e) * ψ f * q (ρ e) f = if P e then if P f then ψ e * ψ f * (s (id e) * q (ρ (id e)) (id f)) else 0 else 0
    by_cases a : P e <;> by_cases b : P f <;> simp [T, a, b, h, hρ, hs]; /-> a : P e;  b : P f  ⊢ s e * ψ e * ψ f * q (ρ e) f = ψ e * ψ f * (s e * q (ρ e) f) -/ ring
  have r1 := rp (cut φ + -cut (T φ) + z) fun e h => by simp [cut, z, h, (P1 e).resolve_left h]
  --> r1 : Q (T (cut φ + -cut (T φ) + z)) (cut φ + -cut (T φ) + z) ≤ 0
  have Ta (a b) : T (a + -b + z) = T a + -T b + -z := by rw [← Tz]; ext; simp [T]; /-> ⊢ s x✝ * (a (ρ x✝) + -b (ρ x✝) + z (ρ x✝)) = s x✝ * a (ρ x✝) + -(s x✝ * b (ρ x✝)) + s x✝ * z (ρ x✝) -/ ring
  have mem (ψ : E → ℝ) (h : ∀ e, ψ e ∈ X) (e) : (cut ψ + T (cut ψ)) e ∈ X := by
    have := P1 e
    --> this : P e ∨ P (ρ e)
    by_cases a : P e <;> by_cases b : P (ρ e) <;> rcases s1 e with h' | h' <;>
      simp [T, cut, hρ, a, b, h, h', X0, Xn] at this ⊢
  have m1 := hm _ (mem φ hφ)
  --> m1 : Q φ φ ≤ Q (cut φ + T (cut φ)) (cut φ + T (cut φ)) ∧ (Q φ φ = Q (cut φ + T (cut φ)) (cut φ + T (cut φ)) → N φ ≤ N (cut φ + T (cut φ)))
  have m2 := hm _ (mem (T φ) fun e => by rcases Te φ e with h | h <;> simp [h, hφ, Xn])
  --> m2 : Q φ φ ≤ Q (cut (T φ) + T (cut (T φ))) (cut (T φ) + T (cut (T φ))) ∧ (Q φ φ = Q (cut (T φ) + T (cut (T φ))) (cut (T φ) + T (cut (T φ))) → N φ ≤ N (cut (T φ) + T (cut (T φ))))
  have n : N (cut φ + T (cut φ)) + N (cut (T φ) + T (cut (T φ))) < N φ + N φ := by
    conv_rhs => arg 2; unfold N; rw [← sρ]
    --> ⊢ N (cut φ + T (cut φ)) + N (cut (T φ) + T (cut (T φ))) < N φ + ∑ e, if φ (ρ e) = 0 then 0 else 1
    simp only [N, ← sum_add_distrib]
    --> ⊢ ∑ x, ((if (cut φ + T (cut φ)) x = 0 then 0 else 1) + if (cut (T φ) + T (cut (T φ))) x = 0 then 0 else 1) < ∑ x, ((if φ x = 0 then 0 else 1) + if φ (ρ x) = 0 then 0 else 1)
    refine sum_lt_sum (fun e _ => ?_) ⟨e₀, mem_univ _, by simp [T, cut, P0, hρ, h₀]⟩
    --> e : E;  x✝ : e ∈ univ
    --> ⊢ ((if (cut φ + T (cut φ)) e = 0 then 0 else 1) + if (cut (T φ) + T (cut (T φ))) e = 0 then 0 else 1) ≤ (if φ e = 0 then 0 else 1) + if φ (ρ e) = 0 then 0 else 1
    have := P1 e
    --> this : P e ∨ P (ρ e)
    by_cases a : P e <;> by_cases b : P (ρ e) <;> rcases s1 e with h' | h' <;>
      simp [T, cut, hρ, a, b, h', hs, add_comm] at this ⊢
  have e := congrArg₂ Q dec dec
  --> e : Q (cut φ + T (cut (T φ)) + z) (cut φ + T (cut (T φ)) + z) = Q φ φ
  rw [Ta] at r1
  --> r1 : Q (T (cut φ) + -T (cut (T φ)) + -z) (cut φ + -cut (T φ) + z) ≤ 0
  generalize cut φ = a at *
  --> a : E → ℝ;  dec : a + T (cut (T φ)) + z = φ
  --> r1 : Q (T a + -T (cut (T φ)) + -z) (a + -cut (T φ) + z) ≤ 0
  --> m1 : Q φ φ ≤ Q (a + T a) (a + T a) ∧ (Q φ φ = Q (a + T a) (a + T a) → N φ ≤ N (a + T a))
  --> n : N (a + T a) + N (cut (T φ) + T (cut (T φ))) < N φ + N φ
  --> e : Q (a + T (cut (T φ)) + z) (a + T (cut (T φ)) + z) = Q φ φ
  generalize cut (T φ) = b at *
  --> b : E → ℝ;  m2 : Q φ φ ≤ Q (b + T b) (b + T b) ∧ (Q φ φ = Q (b + T b) (b + T b) → N φ ≤ N (b + T b))
  --> dec : a + T b + z = φ;  r1 : Q (T a + -T b + -z) (a + -b + z) ≤ 0
  --> n : N (a + T a) + N (b + T b) < N φ + N φ;  e : Q (a + T b + z) (a + T b + z) = Q φ φ
  have k1 := QT a z
  --> k1 : Q (T a) (T z) = Q a z
  have k2 := QT b z
  --> k2 : Q (T b) (T z) = Q b z
  have k3 := QT a (T b)
  --> k3 : Q (T a) (T (T b)) = Q a (T b)
  simp only [Qa, Qn, Qa', Qn', Tz, TT] at r1 m1 m2 e k1 k2 k3
  --> r1 : Q (T a) a + -Q (T a) b + Q (T a) z + -(Q (T b) a + -Q (T b) b + Q (T b) z) + -(Q z a + -Q z b + Q z z) ≤ 0
  --> m1 : Q φ φ ≤ Q a a + Q a (T a) + (Q (T a) a + Q (T a) (T a)) ∧ (Q φ φ = Q a a + Q a (T a) + (Q (T a) a + Q (T a) (T a)) → N φ ≤ N (a + T a))
  --> m2 : Q φ φ ≤ Q b b + Q b (T b) + (Q (T b) b + Q (T b) (T b)) ∧ (Q φ φ = Q b b + Q b (T b) + (Q (T b) b + Q (T b) (T b)) → N φ ≤ N (b + T b))
  --> e : Q a a + Q a (T b) + Q a z + (Q (T b) a + Q (T b) (T b) + Q (T b) z) + (Q z a + Q z (T b) + Q z z) = Q φ φ
  --> k1 : -Q (T a) z = Q a z;  k2 : -Q (T b) z = Q b z;  k3 : Q (T a) b = Q a (T b)
  have := QT a a
  --> this : Q (T a) (T a) = Q a a
  have := QT b b
  --> this : Q (T b) (T b) = Q b b
  have := Qs a (T a)
  --> this : Q a (T a) = Q (T a) a
  have := Qs b (T b)
  --> this : Q b (T b) = Q (T b) b
  have := Qs a (T b)
  --> this : Q a (T b) = Q (T b) a
  have := Qs a z
  --> this : Q a z = Q z a
  have := Qs b z
  --> this : Q b z = Q z b
  have := Qs (T b) z
  --> this : Q (T b) z = Q z (T b)
  have := m1.2 (by linarith [m1.1, m2.1])
  --> this : N φ ≤ N (a + T a)
  have := m2.2 (by linarith [m1.1, m2.1])
  --> this : N φ ≤ N (b + T b)
  omega

variable {R : Type} [CommRing R] [DecidableEq R] [Fintype R] (β : ℝ)

def GT (x y : Fin 3 → R) : ℝ := ET β fun S => sp S x * sp S y

lemma GT_comm (x y : Fin 3 → R) : GT β x y = GT β y x := by simp only [GT, mul_comm]

lemma GT_sym {g : (Fin 3 → R) → Fin 3 → R} (hg : IsSym g) (x y) : GT β (g x) (g y) = GT β x y := by
  simpa only [sp_pull, GT] using ET_pull β hg fun S => sp S x * sp S y

variable (R) in
def resT (i : Fin 3) : ℝ := kap β i - 2 * GT β (0 : Fin 3 → R) (Pi.single i 1)

def edgeQ (e f : (Fin 3 → R) × Fin 3) : ℝ := (if e = f then resT R β e.2 else 0) -
  (GT β e.1 f.1 - GT β e.1 (f.1 + Pi.single f.2 1) - GT β (e.1 + Pi.single e.2 1) f.1 +
    GT β (e.1 + Pi.single e.2 1) (f.1 + Pi.single f.2 1))

lemma PSD.comap {α γ : Type} {D : α → Prop} {K : α → α → ℝ} (h : PSD D K) {D' : γ → Prop}
    {K' : γ → γ → ℝ} (f : γ → α) (hD : ∀ a, D' a → D (f a))
    (hK : ∀ a b, D' a → D' b → K (f a) (f b) = K' a b) : PSD D' K' := fun ι s A u hA =>
  (h ι s _ u fun a ha => hD _ (hA a ha)).trans_eq <|
    sum_congr rfl fun a ha => sum_congr rfl fun b hb => by rw [hK _ _ (hA a ha) (hA b hb)]

lemma PSD.pair {α γ : Type} {D : α → Prop} {K : α → α → ℝ} (h : PSD D K) {D' : γ → Prop}
    {K' : γ → γ → ℝ} (f g : γ → α) (ε : ℝ) (hD : ∀ a, D' a → D (f a) ∧ D (g a))
    (hK : ∀ a b, D' a → D' b →
      K (f a) (f b) + ε * K (f a) (g b) + ε * K (g a) (f b) + ε * ε * K (g a) (g b) = K' a b) :
    PSD D' K' := fun ι s A u hA => by
  --> ⊢ 0 ≤ ∑ a ∈ s, ∑ b ∈ s, u a * u b * K' (A a) (A b)
  refine (h _ (s.disjSum s) (Sum.elim (f ∘ A) (g ∘ A)) (Sum.elim u (ε * u ·)) ?_).trans_eq ?_
  --> ⊢ ∀ a ∈ s.disjSum s, D (Sum.elim (f ∘ A) (g ∘ A) a)
  · rintro (a | a) ha
    --> a : ι;  ha : Sum.inl a ∈ s.disjSum s  ⊢ D (Sum.elim (f ∘ A) (g ∘ A) (Sum.inl a))
    exacts [(hD _ (hA a (by simpa using ha))).1, (hD _ (hA a (by simpa using ha))).2]
  --> ⊢ ∑ a ∈ s.disjSum s, ∑ b ∈ s.disjSum s, Sum.elim u (fun x => ε * u x) a * Sum.elim u (fun x => ε * u x) b * K (Sum.elim (f ∘ A) (g ∘ A) a) (Sum.elim (f ∘ A) (g ∘ A) b) = …
  · simp only [sum_disjSum, ← sum_add_distrib]
    refine sum_congr rfl fun a ha => sum_congr rfl fun b hb => ?_
    --> a : ι;  ha : a ∈ s;  b : ι;  hb : b ∈ s  ⊢ (long)
    rw [← hK _ _ (hA a ha) (hA b hb)]; simp; /-> ⊢ u a * u b * K (f (A a)) (f (A b)) + u a * (ε * u b) * K (f (A a)) (g (A b)) + (ε * u a * u b * K (g (A a)) (f (A b)) + ε * u a * (ε * u b) * K (g (A a)) (g (A b))) = u a * u b * (K (f (A a)) (f (A b)) + ε * K (f (A a)) (g (A b)) + ε * K (g (A a)) (f (A b)) + ε * ε * K (g (A a)) (g (A b))) -/ ring

variable {β}

lemma GT_rp (hβ : 0 < β) (i : Fin 3) {c : R} {M : ℕ} (C : Cut R c 1 M) :
    PSD (fun x : Fin 3 → R => C.h (x i) ∨ C.d (x i)) fun x y =>
      GT β (refl i c x) y + if x = y ∧ C.d (x i) then resT R β i else 0 := by
  refine (ET_rp C hβ i).comap ({·}) (by simp) fun x y _ _ => ?_
  --> x y : Fin 3 → R;  x✝¹ : C.h (x i) ∨ C.d (x i);  x✝ : C.h (y i) ∨ C.d (y i)
  --> ⊢ ((ET β) fun S => (∏ x ∈ {x}, if x ∈ {y} ∧ C.d (x i) then kap β i * sp S x - sp S (refl i c x) else sp S (refl i c x)) * ∏ x ∈ {y}, sp S x) = …
  simp only [prod_singleton, mem_singleton]
  --> ⊢ ((ET β) fun S => (if x = y ∧ C.d (x i) then … else sp S (refl i c x)) * sp S y) = …
  split_ifs with h
  --> h : x = y ∧ C.d (x i)
  --> ⊢ ((ET β) fun S => (kap β i * sp S x - sp S (refl i c x)) * sp S y) = GT β (refl i c x) y + resT R β i
  · obtain ⟨rfl, h⟩ := h
    --> h : C.d (x i)
    --> ⊢ ((ET β) fun S => (kap β i * sp S x - sp S (refl i c x)) * sp S x) = GT β (refl i c x) x + resT R β i
    have e (x : Fin 3 → R) : GT β x (x + Pi.single i 1) = GT β (0 : Fin 3 → R) (Pi.single i 1) := by
      simpa [add_comm] using GT_sym β (isSym_add x) 0 (Pi.single i 1)
    have e' : GT β (refl i c x) x = GT β (0 : Fin 3 → R) (Pi.single i 1) := by
      obtain h | h : c - x i = x i + 1 ∨ c - x i + 1 = x i := by
        have := C.fact (x i); have := C.fact (c - x i); have := C.hr
        --> this✝¹ : C.v (x i) < 2 * M ∧ (C.v (x i + 1) = C.v (x i) + 1 ∧ C.v (x i) + 1 < 2 * M ∨ C.v (x i + 1) = 0 ∧ C.v (x i) + 1 = 2 * M) ∧ C.v (c - x i) < 2 * M ∧ (C.v (c - x i) + C.v (x i) = 1 ∨ C.v (c - x i) + C.v (x i) = 2 * M + 1)
        --> this✝ : C.v (c - x i) < 2 * M ∧ (C.v (c - x i + 1) = C.v (c - x i) + 1 ∧ C.v (c - x i) + 1 < 2 * M ∨ C.v (c - x i + 1) = 0 ∧ C.v (c - x i) + 1 = 2 * M) ∧ C.v (c - (c - x i)) < 2 * M ∧ (C.v (c - (c - x i)) + C.v (c - x i) = 1 ∨ C.v (c - (c - x i)) + C.v (c - x i) = 2 * M + 1)
        --> this : 1 ≤ 1 ∧ 3 ≤ M
        simp only [C.inj]; unfold Cut.d at h; /-> h : 1 = 1 ∧ (C.v (x i) = 0 ∨ C.v (x i) = M + 1)  ⊢ C.v (c - x i) = C.v (x i + 1) ∨ C.v (c - x i + 1) = C.v (x i) -/ omega
      · rw [GT_comm, ← e x]; congr 1; ext l; /-> l : Fin 3  ⊢ refl i c x l = (x + Pi.single i 1) l -/ by_cases e : l = i <;> simp [refl, e, h]
      · rw [← e (refl i c x)]; congr 1; ext l; /-> l : Fin 3  ⊢ x l = (refl i c x + Pi.single i 1) l -/ by_cases e : l = i <;> simp [refl, e, h]
    have : (fun S => (kap β i * sp S x - sp S (refl i c x)) * sp S x) =
        (fun _ => kap β i) - fun S => sp S (refl i c x) * sp S x := by ext; /-> x✝ : Finset (Fin 3 → R)  ⊢ (kap β i * sp x✝ x - sp x✝ (refl i c x)) * sp x✝ x = ((fun x => kap β i) - fun S => sp S (refl i c x) * sp S x) x✝ -/ simp [sub_mul, mul_assoc]
    --> this : (fun S => (kap β i * sp S x - sp S (refl i c x)) * sp S x) = (fun x => kap β i) - fun S => sp S (refl i c x) * sp S x
    rw [this, map_sub, ← GT, resT, e']
    --> ⊢ ((ET β) fun x => kap β i) - GT β 0 (Pi.single i 1) = GT β 0 (Pi.single i 1) + (kap β i - 2 * GT β 0 (Pi.single i 1))
    simp [ET]; /-> ⊢ kap β i - GT β 0 (Pi.single i 1) = GT β 0 (Pi.single i 1) + (kap β i - 2 * GT β 0 (Pi.single i 1)) -/ ring
  --> h : ¬(x = y ∧ C.d (x i))  ⊢ ((ET β) fun S => sp S (refl i c x) * sp S y) = GT β (refl i c x) y + 0
  · rw [add_zero, GT]

lemma edgeQ_psd (hβ : 0 < β) (H : ∀ z : R, ∃ (c : R) (M : ℕ) (C : Cut R c 1 M), C.v z = 0)
    (φ : (Fin 3 → R) × Fin 3 → ℝ) : 0 ≤ ∑ e, ∑ f, φ e * φ f * edgeQ β e f := by
  refine chess _ (fun e f => ?_) (fun ⟨x₀, i⟩ => ?_) φ
  --> e f : (Fin 3 → R) × Fin 3  ⊢ edgeQ β e f = edgeQ β f e
  · by_cases h : e = f
    --> h : e = f
    · rw [h]
    --> h : ¬e = f
    · simp only [edgeQ, h, Ne.symm h, if_false, GT_comm]; /-> ⊢ 0 - (GT β e.1 f.1 - GT β e.1 (f.1 + Pi.single f.2 1) - GT β f.1 (e.1 + Pi.single e.2 1) + GT β (e.1 + Pi.single e.2 1) (f.1 + Pi.single f.2 1)) = 0 - (GT β e.1 f.1 - GT β f.1 (e.1 + Pi.single e.2 1) - GT β e.1 (f.1 + Pi.single f.2 1) + GT β (e.1 + Pi.single e.2 1) (f.1 + Pi.single f.2 1)) -/ ring
  --> x✝ : (Fin 3 → R) × Fin 3;  x₀ : Fin 3 → R;  i : Fin 3
  --> ⊢ ∃ ρ s P, (∀ (e : (Fin 3 → R) × Fin 3), ρ (ρ e) = e) ∧ (∀ (e : (Fin 3 → R) × Fin 3), s (ρ e) = s e) ∧ (∀ (e : (Fin 3 → R) × Fin 3), s e = 1 ∨ s e = -1) ∧ (∀ (e : (Fin 3 → R) × Fin 3), P e ∨ P (ρ e)) ∧ (∀ (e : (Fin 3 → R) × Fin 3), P e → P (ρ e) → ρ e = e ∧ s e = -1) ∧ (P (x₀, i) ∧ P (ρ (x₀, i))) ∧ (∀ (e f : (Fin 3 → R) × Fin 3), s e * s f * edgeQ β (ρ e) (ρ f) = edgeQ β e f) ∧ PSD P fun e f => -(s e * edgeQ β (ρ e) f)
  obtain ⟨c, M, C, h0⟩ := H (x₀ i)
  --> c : R;  M : ℕ;  C : Cut R c 1 M;  h0 : C.v (x₀ i) = 0
  have hr := C.hr
  --> hr : 1 ≤ 1 ∧ 3 ≤ M
  let ρ (e : (Fin 3 → R) × Fin 3) := (refl i c (if e.2 = i then e.1 + Pi.single i 1 else e.1), e.2)
  have hρ (e) : ρ (ρ e) = e := by
    obtain ⟨x, l⟩ := e
    --> x : Fin 3 → R;  l : Fin 3  ⊢ ρ (ρ (x, l)) = (x, l)
    by_cases h : l = i <;> simp [ρ, h, refl_add, add_assoc, ← Pi.single_add]
  have r1 (x) : refl i c (x + Pi.single i 1) + Pi.single i 1 = refl i c x := by
    simp [refl_add, add_assoc, ← Pi.single_add]
  have r2 (x l) (h : ¬ l = i) : refl i c x + Pi.single l 1 = refl i c (x + Pi.single l 1) := by
    simp [refl_add, h]
  have ne (x : Fin 3 → R) (l) (h : ¬ l = i) : (x + Pi.single l 1 : Fin 3 → R) i = x i := by
    simp [Ne.symm h]
  have eq (x : Fin 3 → R) : (x + Pi.single i 1 : Fin 3 → R) i = x i + 1 := by simp
  let P (e : (Fin 3 → R) × Fin 3) := C.v (e.1 i) ≤ M ∧ (e.2 = i ∨ 1 ≤ C.v (e.1 i))
  have p1 (e) : P (ρ e) ↔ C.v (e.1 i) = 0 ∨ M < C.v (e.1 i) ∨ e.2 = i ∧ C.v (e.1 i) = M := by
    have := C.fact (e.1 i)
    --> this : C.v (e.1 i) < 2 * M ∧ (C.v (e.1 i + 1) = C.v (e.1 i) + 1 ∧ C.v (e.1 i) + 1 < 2 * M ∨ C.v (e.1 i + 1) = 0 ∧ C.v (e.1 i) + 1 = 2 * M) ∧ C.v (c - e.1 i) < 2 * M ∧ (C.v (c - e.1 i) + C.v (e.1 i) = 1 ∨ C.v (c - e.1 i) + C.v (e.1 i) = 2 * M + 1)
    by_cases h : e.2 = i <;>
      simp only [P, ρ, h, if_true, if_false, refl_same, eq, true_or, and_true, true_and, false_and, false_or, or_false]
    --> h : e.2 = i  ⊢ C.v (c - (e.1 i + 1)) ≤ M ↔ C.v (e.1 i) = 0 ∨ M < C.v (e.1 i) ∨ C.v (e.1 i) = M
    · have := (C.fact (e.1 i + 1)).2.2; /-> this : C.v (c - (e.1 i + 1)) < 2 * M ∧ (C.v (c - (e.1 i + 1)) + C.v (e.1 i + 1) = 1 ∨ C.v (c - (e.1 i + 1)) + C.v (e.1 i + 1) = 2 * M + 1) -/ omega
    --> h : ¬e.2 = i  ⊢ C.v (c - e.1 i) ≤ M ∧ 1 ≤ C.v (c - e.1 i) ↔ C.v (e.1 i) = 0 ∨ M < C.v (e.1 i)
    · omega
  have p2 (e) (h : P e) : C.d (e.1 i) ↔ e.2 = i ∧ C.v (e.1 i) = 0 := by
    unfold Cut.d; simp only [P] at h; /-> h : C.v (e.1 i) ≤ M ∧ (e.2 = i ∨ 1 ≤ C.v (e.1 i))  ⊢ 1 = 1 ∧ (C.v (e.1 i) = 0 ∨ C.v (e.1 i) = M + 1) ↔ e.2 = i ∧ C.v (e.1 i) = 0 -/ omega
  have p3 (e) (h : P e) : C.d ((e.1 + Pi.single e.2 1 : Fin 3 → R) i) ↔ e.2 = i ∧ C.v (e.1 i) = M := by
    have := (C.fact (e.1 i)).2.1
    --> this : C.v (e.1 i + 1) = C.v (e.1 i) + 1 ∧ C.v (e.1 i) + 1 < 2 * M ∨ C.v (e.1 i + 1) = 0 ∧ C.v (e.1 i) + 1 = 2 * M
    unfold Cut.d; simp only [P] at h
    --> h : C.v (e.1 i) ≤ M ∧ (e.2 = i ∨ 1 ≤ C.v (e.1 i))
    --> ⊢ 1 = 1 ∧ (C.v ((e.1 + Pi.single e.2 1) i) = 0 ∨ C.v ((e.1 + Pi.single e.2 1) i) = M + 1) ↔ e.2 = i ∧ C.v (e.1 i) = M
    by_cases a : e.2 = i
    --> a : e.2 = i
    · rw [a, eq]; /-> ⊢ 1 = 1 ∧ (C.v (e.1 i + 1) = 0 ∨ C.v (e.1 i + 1) = M + 1) ↔ i = i ∧ C.v (e.1 i) = M -/ omega
    --> a : ¬e.2 = i
    · rw [ne _ _ a]; /-> ⊢ 1 = 1 ∧ (C.v (e.1 i) = 0 ∨ C.v (e.1 i) = M + 1) ↔ e.2 = i ∧ C.v (e.1 i) = M -/ omega
  have p4 (e : (Fin 3 → R) × Fin 3) (h : e.2 = i) (h' : C.v (e.1 i) = 0 ∨ C.v (e.1 i) = M) : ρ e = e := by
    have : c - (e.1 i + 1) = e.1 i := by
      have := (C.fact (e.1 i)).2.1; have := (C.fact (e.1 i + 1)).2.2; rw [C.inj]; /-> this✝ : C.v (e.1 i + 1) = C.v (e.1 i) + 1 ∧ C.v (e.1 i) + 1 < 2 * M ∨ C.v (e.1 i + 1) = 0 ∧ C.v (e.1 i) + 1 = 2 * M;  this : C.v (c - (e.1 i + 1)) < 2 * M ∧ (C.v (c - (e.1 i + 1)) + C.v (e.1 i + 1) = 1 ∨ C.v (c - (e.1 i + 1)) + C.v (e.1 i + 1) = 2 * M + 1)  ⊢ C.v (c - (e.1 i + 1)) = C.v (e.1 i) -/ omega
    refine Prod.ext (funext fun l => ?_) rfl
    --> l : Fin 3  ⊢ (ρ e).1 l = e.1 l
    by_cases a : l = i <;> simp [ρ, h, refl, a, this]
  have p5 (e) (h : P e) (h' : P (ρ e)) : e.2 = i ∧ (C.v (e.1 i) = 0 ∨ C.v (e.1 i) = M) := by
    rw [p1] at h'; simp only [P] at h; /-> h : C.v (e.1 i) ≤ M ∧ (e.2 = i ∨ 1 ≤ C.v (e.1 i));  h' : C.v (e.1 i) = 0 ∨ M < C.v (e.1 i) ∨ e.2 = i ∧ C.v (e.1 i) = M -/ omega
  refine ⟨ρ, fun e => if e.2 = i then -1 else 1, P, hρ, fun _ => rfl,
    fun e => by simp only; split_ifs <;> simp, fun e => by rw [p1]; simp only [P]; /-> e : (Fin 3 → R) × Fin 3  ⊢ C.v (e.1 i) ≤ M ∧ (e.2 = i ∨ 1 ≤ C.v (e.1 i)) ∨ C.v (e.1 i) = 0 ∨ M < C.v (e.1 i) ∨ e.2 = i ∧ C.v (e.1 i) = M -/ omega,
    fun e a b => ⟨p4 e (p5 e a b).1 (p5 e a b).2, if_pos (p5 e a b).1⟩,
    ⟨by simp [P, h0], (p1 _).2 (.inl h0)⟩, fun e f => ?_, ?_⟩
  --> e f : (Fin 3 → R) × Fin 3
  --> ⊢ (fun e => if e.2 = i then -1 else 1) e * (fun e => if e.2 = i then -1 else 1) f * edgeQ β (ρ e) (ρ f) = edgeQ β e f
  · simp only [edgeQ, (Function.Involutive.injective hρ).eq_iff]
    by_cases h : e = f <;> by_cases a : e.2 = i <;> by_cases b : f.2 = i <;>
      first | (subst h; contradiction) |
        (simp only [ρ, h, a, b, if_true, if_false, r1, r2, not_false_eq_true,
          GT_sym β (isSym_refl i c)]; ring)
  --> ⊢ PSD P fun e f => -((fun e => if e.2 = i then -1 else 1) e * edgeQ β (ρ e) f)
  · refine (GT_rp hβ i C).pair (·.1) (fun e => e.1 + Pi.single e.2 1) (-1) (fun ⟨x, l⟩ => ?_)
      fun e f he hf => ?_
    --> x : Fin 3 → R;  l : Fin 3
    --> ⊢ P (x, l) → (C.h ((x, l).1 i) ∨ C.d ((x, l).1 i)) ∧ (C.h (((x, l).1 + Pi.single (x, l).2 1) i) ∨ C.d (((x, l).1 + Pi.single (x, l).2 1) i))
    · have := (C.fact (x i)).2.1
      --> this : C.v (x i + 1) = C.v (x i) + 1 ∧ C.v (x i) + 1 < 2 * M ∨ C.v (x i + 1) = 0 ∧ C.v (x i) + 1 = 2 * M
      by_cases h : l = i <;>
        simp only [P, h, eq, ne, not_false_eq_true, Cut.h, Cut.d, true_and, false_or, true_or, and_true] <;> omega
    --> e f : (Fin 3 → R) × Fin 3;  he : P e;  hf : P f  ⊢ (long)
    have a1 : e.1 = f.1 ∧ C.d (e.1 i) ↔ e = f ∧ C.d (e.1 i) := and_congr_left fun d =>
      ⟨fun h => Prod.ext h (((p2 e he).1 d).1.trans ((p2 f hf).1 (h ▸ d)).1.symm), congrArg _⟩
    have a2 : e.1 + Pi.single e.2 1 = f.1 + Pi.single f.2 1 ∧ C.d ((e.1 + Pi.single e.2 1 : Fin 3 → R) i) ↔
        e = f ∧ C.d ((e.1 + Pi.single e.2 1 : Fin 3 → R) i) := and_congr_left fun d => ⟨fun h => by
      --> d : C.d ((e.1 + Pi.single e.2 1) i);  h : e.1 + Pi.single e.2 1 = f.1 + Pi.single f.2 1  ⊢ e = f
      have := ((p3 e he).1 d).1.trans ((p3 f hf).1 (h ▸ d)).1.symm
      --> this : e.2 = f.2
      exact Prod.ext (by simpa [this] using h) this, fun h => by rw [h]⟩
    have a3 {e f} (he : P e) (hf : P f) : ¬ (e.1 = f.1 + Pi.single f.2 1 ∧ C.d (e.1 i)) := fun ⟨h, d⟩ => by
      --> he✝ : P e✝;  hf✝ : P f✝;  a1 : e✝.1 = f✝.1 ∧ C.d (e✝.1 i) ↔ e✝ = f✝ ∧ C.d (e✝.1 i)
      --> a2 : e✝.1 + Pi.single e✝.2 1 = f✝.1 + Pi.single f✝.2 1 ∧ C.d ((e✝.1 + Pi.single e✝.2 1) i) ↔ e✝ = f✝ ∧ C.d ((e✝.1 + Pi.single e✝.2 1) i)
      --> x✝ : e.1 = f.1 + Pi.single f.2 1 ∧ C.d (e.1 i);  h : e.1 = f.1 + Pi.single f.2 1;  d : C.d (e.1 i)
      --> ⊢ False
      have a := ((p2 e he).1 d).2
      --> a : C.v (e.1 i) = 0
      have b := (p3 f hf).1 (h ▸ d)
      --> b : f.2 = i ∧ C.v (f.1 i) = M
      have := (C.fact (f.1 i)).2.1
      --> this : C.v (f.1 i + 1) = C.v (f.1 i) + 1 ∧ C.v (f.1 i) + 1 < 2 * M ∨ C.v (f.1 i + 1) = 0 ∧ C.v (f.1 i) + 1 = 2 * M
      rw [h, b.1, eq] at a; /-> a : C.v (f.1 i + 1) = 0 -/ omega
    have a4 : ¬ (e.1 + Pi.single e.2 1 = f.1 ∧ C.d ((e.1 + Pi.single e.2 1 : Fin 3 → R) i)) :=
      fun ⟨h, d⟩ => a3 hf he ⟨h.symm, h ▸ d⟩
    have a5 : ρ e = f ↔ e = f ∧ e.2 = i ∧ (C.v (e.1 i) = 0 ∨ C.v (e.1 i) = M) := ⟨fun h => by
      --> h : ρ e = f  ⊢ e = f ∧ e.2 = i ∧ (C.v (e.1 i) = 0 ∨ C.v (e.1 i) = M)
      have := p5 e he (h ▸ hf)
      --> this : e.2 = i ∧ (C.v (e.1 i) = 0 ∨ C.v (e.1 i) = M)
      exact ⟨(p4 e this.1 this.2).symm.trans h, this⟩, fun h => (p4 e h.2.1 h.2.2).trans h.1⟩
    simp only [edgeQ, a1, a2, a3 he hf, a4, a5, if_false]
    simp only [p2 e he, p3 e he]
    by_cases a : e.2 = i <;>
      simp only [ρ, a, if_true, if_false, r1, r2, not_false_eq_true, true_and, false_and, and_false]
    --> a : e.2 = i  ⊢ (long)
    · have : M ≠ 0 := by omega
      by_cases h : e = f <;> by_cases b : C.v (e.1 i) = 0 <;>
        first | (simp [eq_true h, b, this.symm]; ring1) | (simp [eq_false h]; ring1)
    --> a : ¬e.2 = i  ⊢ (long)
    · ring

end
end Ising

end

section -- U.State


/-! The limit of the torus states. -/

namespace Ising
open Finset Filter Topology
open Problem (Site magnetisation)
open scoped symmDiff
noncomputable section

abbrev Obs := C(Site → Bool, ℝ)

def σ (x : Site) : Obs := ⟨(fun b => if b then -1 else 1) ∘ fun ω => ω x,
  continuous_of_discreteTopology.comp (continuous_apply x)⟩

lemma σ_sq (x : Site) : σ x * σ x = 1 := by ext ω; /-> ω : Site → Bool  ⊢ (σ x * σ x) ω = 1 ω -/ by_cases h : ω x <;> simp [σ, h]

def act (g : Site → Site) : Obs →ₐ[ℝ] Obs :=
  ContinuousMap.compRightAlgHom ℝ ℝ ⟨fun ω x => ω (g x), by fun_prop⟩

@[simp] lemma act_σ (g : Site → Site) (x) : act g (σ x) = σ (g x) := rfl

def Half (i : Fin 3) (c : ℤ) (A : Finset Site) : Prop := ∀ x ∈ A, c ≤ 2 * x i + 1

def Ker (β : ℝ) (i : Fin 3) (c : ℤ) (A B : Finset Site) : Obs :=
  (∏ x ∈ A, if x ∈ B ∧ c = 2 * x i + 1 then kap β i • σ x - σ (refl i c x) else σ (refl i c x)) *
    ∏ x ∈ B, σ x

def res (β : ℝ) (G : Site → ℝ) (i : Fin 3) : ℝ := kap β i - 2 * G (Pi.single i 1)

def edgeK (β : ℝ) (G : Site → ℝ) (e f : Site × Fin 3) : ℝ := (if e = f then res β G e.2 else 0) -
  (G (e.1 - f.1) - G (e.1 - (f.1 + Pi.single f.2 1)) - G (e.1 + Pi.single e.2 1 - f.1) +
    G (e.1 + Pi.single e.2 1 - (f.1 + Pi.single f.2 1)))

def Mon (s : Set Site) : Submonoid Obs := Submonoid.closure (σ '' s)

lemma σ_mem {s : Set Site} {x} (h : x ∈ s) : σ x ∈ Mon s := Submonoid.subset_closure ⟨x, h, rfl⟩

structure State (β : ℝ) (μ : Obs →ₗ[ℝ] ℝ) : Prop where
  one : μ 1 = 1
  sym : ∀ {g}, IsSym g → ∀ F, μ (act g F) = μ F
  mon : ∀ {F}, F ∈ Mon Set.univ → μ F ∈ Set.Icc 0 1
  dlr : ∀ x, ∀ F ∈ Mon {x}ᶜ, μ (F * σ x *
    ∏ l, (σ x - tt β l • σ (x + Pi.single l 1)) * (σ x - tt β l • σ (x - Pi.single l 1))) = 0
  rp : ∀ i c, PSD (Half i c) fun A B => μ (Ker β i c A B)
  ir : PSD (fun _ => True) (edgeK β fun x => μ (σ 0 * σ x))
  far : ∀ n, ∀ x ∉ Problem.box n, μ (σ 0 * σ x) ≤ magnetisation β n

abbrev Cyc (n : ℕ) := ZMod (2 * (n + 3))

instance (n : ℕ) : Fact (1 < 2 * (n + 3)) := ⟨by omega⟩

def proj (n : ℕ) : Site →+ Fin 3 → Cyc n := (Int.castAddHom _).compLeft _

lemma proj_apply (n x l) : proj n x l = (x l : Cyc n) := rfl

@[simp] lemma proj_single (n l) : proj n (Pi.single l 1) = Pi.single l 1 := by
  ext k; /-> k : Fin 3  ⊢ (proj n) (Pi.single l 1) k = Pi.single l 1 k -/ simp [proj_apply, Pi.single_apply]

lemma proj_refl (n i c x) : proj n (refl i c x) = refl i (c : Cyc n) (proj n x) := by
  ext k; /-> k : Fin 3  ⊢ (proj n) (refl i c x) k = refl i (↑c) ((proj n) x) k -/ simp [proj_apply, refl]

lemma proj_inj (B : Finset Site) : ∀ᶠ n in atTop, ∀ x ∈ B, ∀ y ∈ B, (proj n x = proj n y ↔ x = y) := by
  simp only [eventually_all_finset]
  --> ⊢ ∀ i ∈ B, ∀ i_1 ∈ B, ∀ᶠ (x : ℕ) in atTop, (proj x) i = (proj x) i_1 ↔ i = i_1
  intro x _ y _
  --> x : Site;  a✝¹ : x ∈ B;  y : Site;  a✝ : y ∈ B
  --> ⊢ ∀ᶠ (x_1 : ℕ) in atTop, (proj x_1) x = (proj x_1) y ↔ x = y
  filter_upwards [eventually_all.2 fun l => eventually_ge_atTop (y l - x l).natAbs] with n hn
  --> n : ℕ;  hn : ∀ (i : Fin 3), (y i - x i).natAbs ≤ n  ⊢ (proj n) x = (proj n) y ↔ x = y
  refine ⟨fun h => funext fun l => ?_, congrArg _⟩
  --> h : (proj n) x = (proj n) y;  l : Fin 3  ⊢ x l = y l
  have := Int.eq_zero_of_dvd_of_natAbs_lt_natAbs
    ((ZMod.intCast_eq_intCast_iff_dvd_sub (x l) (y l) (2 * (n + 3))).1 (congrFun h l)) (by have := hn l; /-> this : (y l - x l).natAbs ≤ n  ⊢ (y l - x l).natAbs < (↑(2 * (n + 3))).natAbs -/ omega)
  --> this : y l - x l = 0
  omega

def mkCut (n : ℕ) (q c : Cyc n) (r : ℕ) (hr : r ≤ 1) (hc : c = 2 * q + r) : Cut (Cyc n) c r (n + 3) where
  v z := (z - q).val
  hr := by omega
  inj z z' := by simp [(ZMod.val_injective _).eq_iff]
  fact z := by
    --> ⊢ ZMod.val (z - q) < 2 * (n + 3) ∧ (ZMod.val (z + 1 - q) = ZMod.val (z - q) + 1 ∧ ZMod.val (z - q) + 1 < 2 * (n + 3) ∨ ZMod.val (z + 1 - q) = 0 ∧ ZMod.val (z - q) + 1 = 2 * (n + 3)) ∧ ZMod.val (c - z - q) < 2 * (n + 3) ∧ (ZMod.val (c - z - q) + ZMod.val (z - q) = r ∨ ZMod.val (c - z - q) + ZMod.val (z - q) = 2 * (n + 3) + r)
    have h (a b c : Cyc n) (h : a + b = c) : a.val < 2 * (n + 3) ∧ c.val < 2 * (n + 3) ∧
        (c.val = a.val + b.val ∨ a.val + b.val = c.val + 2 * (n + 3)) :=
      ⟨a.val_lt, c.val_lt, h ▸ (lt_or_ge _ _).imp ZMod.val_add_of_lt ZMod.val_add_val_of_le⟩
    have h1 := h (z - q) 1 (z + 1 - q) (by ring)
    --> h1 : ZMod.val (z - q) < 2 * (n + 3) ∧ ZMod.val (z + 1 - q) < 2 * (n + 3) ∧ (ZMod.val (z + 1 - q) = ZMod.val (z - q) + ZMod.val 1 ∨ ZMod.val (z - q) + ZMod.val 1 = ZMod.val (z + 1 - q) + 2 * (n + 3))
    have h2 := h (c - z - q) (z - q) r (by rw [hc]; /-> ⊢ 2 * q + ↑r - z - q + (z - q) = ↑r -/ ring)
    --> h2 : ZMod.val (c - z - q) < 2 * (n + 3) ∧ ZMod.val ↑r < 2 * (n + 3) ∧ (ZMod.val ↑r = ZMod.val (c - z - q) + ZMod.val (z - q) ∨ ZMod.val (c - z - q) + ZMod.val (z - q) = ZMod.val ↑r + 2 * (n + 3))
    rw [ZMod.val_one] at h1
    --> h1 : ZMod.val (z - q) < 2 * (n + 3) ∧ ZMod.val (z + 1 - q) < 2 * (n + 3) ∧ (ZMod.val (z + 1 - q) = ZMod.val (z - q) + 1 ∨ ZMod.val (z - q) + 1 = ZMod.val (z + 1 - q) + 2 * (n + 3))
    rw [ZMod.val_natCast_of_lt (by omega)] at h2
    --> h2 : ZMod.val (c - z - q) < 2 * (n + 3) ∧ r < 2 * (n + 3) ∧ (r = … ∨ … = r + 2 * (n + 3))
    omega

def down (n : ℕ) : Obs →ₐ[ℝ] Finset (Fin 3 → Cyc n) → ℝ :=
  Pi.algHom _ _ fun S => ContinuousMap.evalAlgHom ℝ ℝ fun x => proj n x ∈ S

@[simp] lemma down_σ (n x) : down n (σ x) = fun S => sp S (proj n x) := by
  ext S; /-> S : Finset (Fin 3 → Cyc n)  ⊢ (down n) (σ x) S = sp S ((proj n) x) -/ simp [down, σ, sp]

lemma down_GT (β n x y) : ET β (down n (σ 0 * σ (x - y))) = GT β (proj n x) (proj n y) := by
  rw [GT_comm, ← GT_sym β (isSym_add (-proj n y))]
  --> ⊢ (ET β) ((down n) (σ 0 * σ (x - y))) = GT β ((proj n) y + -(proj n) y) ((proj n) x + -(proj n) y)
  simp [GT, Pi.mul_def, sub_eq_add_neg]

lemma torus_far {β : ℝ} (hβ : 0 ≤ β) (m : ℕ) (x : Site) (hx : x ∉ Problem.box m) :
    ∀ᶠ n in atTop, ET β (down n (σ 0 * σ x)) ≤ magnetisation β m := by
  filter_upwards [proj_inj (insert x (Problem.box (m + 1 + 1)))] with n hn
  --> n : ℕ
  --> hn : ∀ x_1 ∈ insert x (Problem.box (m + 1 + 1)), ∀ y ∈ insert x (Problem.box (m + 1 + 1)), (proj n) x_1 = (proj n) y ↔ x_1 = y
  have s1 := (box_succ (m + 1)).trans (subset_insert x _)
  --> s1 : Problem.box (m + 1) ⊆ insert x (Problem.box (m + 1 + 1))
  have s0 := (box_succ m).trans s1
  --> s0 : Problem.box m ⊆ insert x (Problem.box (m + 1 + 1))
  have hs {S} (hS : S ⊆ Problem.box m) {y} (hy : y ∈ insert x (Problem.box (m + 1 + 1))) :
      sp (S.image (proj n)) (proj n y) = sp S y :=
    if_congr ⟨fun h => by
      --> S : Finset Site;  hS : S ⊆ Problem.box m;  y : Site;  hy : y ∈ insert x (Problem.box (m + 1 + 1))
      --> h : (proj n) y ∈ image (⇑(proj n)) S  ⊢ y ∈ S
      obtain ⟨z, hz, e⟩ := mem_image.1 h
      --> z : Site;  hz : z ∈ S;  e : (proj n) z = (proj n) y
      rwa [← (hn z (s0 (hS hz)) y hy).1 e], mem_image_of_mem _⟩ rfl rfl
  simp only [map_mul, down_σ]
  --> ⊢ (ET β) ((fun S => sp S ((proj n) 0)) * fun S => sp S ((proj n) x)) ≤ magnetisation β m
  refine ((lat _ β).ex_mono_sites univ (subset_univ ((Problem.box m).image (proj n)))
    ((chr_sp _).mul (chr_sp _))).trans_eq ?_
  --> ⊢ ((lat (Cyc n) β).ex (image (⇑(proj n)) (Problem.box m)) univ fun S => sp S ((proj n) 0) * sp S ((proj n) x)) = magnetisation β m
  rw [mag_eq hβ, Sys.ex_congr (g := (sp · (proj n 0))),
    Sys.ex_trivial_bonds _ _ (subset_univ ((Problem.box (m + 1)).image (proj n) ×ˢ univ))]
  --> ⊢ ((lat (Cyc n) β).ex (image (⇑(proj n)) (Problem.box m)) (image (⇑(proj n)) (Problem.box (m + 1)) ×ˢ univ) fun x => sp x ((proj n) 0)) = (lat ℤ β).ex (Problem.box m) (Problem.box (m + 1) ×ˢ univ) fun x => sp x 0
  · have e (f g) (h : ∀ S ⊆ Problem.box m, f (S.image (proj n)) = g S) :
        (lat _ β).Z ((Problem.box m).image (proj n)) ((Problem.box (m + 1)).image (proj n) ×ˢ univ) f =
        (lat ℤ β).Z (Problem.box m) (Problem.box (m + 1) ×ˢ univ) g := by
      rw [Sys.Z, powerset_image, sum_image (image_injOn_powerset_of_injOn
        fun a ha b hb => (hn a (s0 ha) b (s0 hb)).1)]
      --> ⊢ ∑ x ∈ (Problem.box m).powerset, f (image (⇑(proj n)) x) * (lat (Cyc n) β).wt … (image (⇑(proj n)) x) = …
      refine sum_congr rfl fun S hS => ?_
      --> S : Finset Site;  hS : S ∈ (Problem.box m).powerset
      --> ⊢ f (image (⇑(proj n)) S) * (lat (Cyc n) β).wt … (image (⇑(proj n)) S) = g S * (lat ℤ β).wt (Problem.box (m + 1) ×ˢ univ) S
      rw [mem_powerset] at hS
      --> hS : S ⊆ Problem.box m
      rw [h S hS, Sys.wt, Sys.wt, prod_product, prod_product,
        prod_image fun a ha b hb => (hn a (s1 ha) b (s1 hb)).1]
      --> ⊢ g S * ∏ x ∈ Problem.box (m + 1), ∏ y, (1 + (lat (Cyc n) β).t ((proj n) x, y) * (lat (Cyc n) β).χ ((proj n) x, y) (image (⇑(proj n)) S)) = g S * ∏ x ∈ Problem.box (m + 1), ∏ y, (1 + (lat ℤ β).t (x, y) * (lat ℤ β).χ (x, y) S)
      refine congrArg _ (prod_congr rfl fun y hy => prod_congr rfl fun l _ => ?_)
      --> y : Site;  hy : y ∈ Problem.box (m + 1);  l : Fin 3;  x✝ : l ∈ univ
      --> ⊢ 1 + (lat (Cyc n) β).t ((proj n) y, l) * (lat (Cyc n) β).χ ((proj n) y, l) (image (⇑(proj n)) S) = 1 + (lat ℤ β).t (y, l) * (lat ℤ β).χ (y, l) S
      simp only [lat, ← proj_single, ← map_add, hs hS (s1 hy), hs hS (mem_insert_of_mem (box_add hy l).1)]
    --> e : ∀ (f : Finset (Fin 3 → Cyc n) → ℝ) (g : Finset (Fin 3 → ℤ) → ℝ), (∀ S ⊆ Problem.box m, f (image (⇑(proj n)) S) = g S) → (lat (Cyc n) β).Z (image (⇑(proj n)) (Problem.box m)) (image (⇑(proj n)) (Problem.box (m + 1)) ×ˢ univ) f = (lat ℤ β).Z (Problem.box m) (Problem.box (m + 1) ×ˢ univ) g
    exact congrArg₂ _ (e _ _ fun S hS => hs hS (s0 (by simp [mem_box]))) (e _ _ fun _ _ => rfl)
  --> ⊢ ∀ e ∈ univ, e ∉ image (⇑(proj n)) (Problem.box (m + 1)) ×ˢ univ → ∀ S ⊆ image (⇑(proj n)) (Problem.box m), (lat (Cyc n) β).χ e S = 1
  · rintro ⟨y, l⟩ - h S hS
    --> y : Fin 3 → Cyc n;  l : Fin 3;  h : (y, l) ∉ image (⇑(proj n)) (Problem.box (m + 1)) ×ˢ univ
    --> S : Finset (Fin 3 → Cyc n);  hS : S ⊆ image (⇑(proj n)) (Problem.box m)
    --> ⊢ (lat (Cyc n) β).χ (y, l) S = 1
    simp only [mem_product, mem_univ, and_true, mem_image] at h
    --> h : ¬∃ a ∈ Problem.box (m + 1), (proj n) a = y
    have a : y ∉ S := fun hy => by
      --> hy : y ∈ S  ⊢ False
      obtain ⟨z, hz, e⟩ := mem_image.1 (hS hy)
      --> z : Site;  hz : z ∈ Problem.box m;  e : (proj n) z = y
      exact h ⟨z, box_succ m hz, e⟩
    have b : y + Pi.single l 1 ∉ S := fun hy => by
      --> hy : y + Pi.single l 1 ∈ S  ⊢ False
      obtain ⟨z, hz, e⟩ := mem_image.1 (hS hy)
      --> z : Site;  hz : z ∈ Problem.box m;  e : (proj n) z = y + Pi.single l 1
      exact h ⟨_, (box_add hz l).2, by simp [e]⟩
    simp [lat, sp, a, b]
  --> ⊢ ∀ S ⊆ image (⇑(proj n)) (Problem.box m), sp S ((proj n) 0) * sp S ((proj n) x) = sp S ((proj n) 0)
  · intro S hS
    --> S : Finset (Fin 3 → Cyc n);  hS : S ⊆ image (⇑(proj n)) (Problem.box m)
    obtain ⟨T, hT, rfl⟩ := subset_image_iff.1 hS
    --> T : Finset Site;  hT : T ⊆ Problem.box m
    --> hS : image (⇑(proj n)) T ⊆ image (⇑(proj n)) (Problem.box m)
    --> ⊢ sp (image (⇑(proj n)) T) ((proj n) 0) * sp (image (⇑(proj n)) T) ((proj n) x) = sp (image (⇑(proj n)) T) ((proj n) 0)
    rw [hs hT (mem_insert_self _ _), show sp T x = 1 from if_neg (notMem_mono hT hx), mul_one]

lemma torus_rp {β : ℝ} (hβ : 0 < β) (i : Fin 3) (c : ℤ) (W : Finset Site) : ∀ᶠ n in atTop,
    PSD (fun A => Half i c A ∧ A ⊆ W) fun A B => ET β (down n (Ker β i c A B)) := by
  filter_upwards [proj_inj W, (eventually_all_finset W).2
    fun x _ => eventually_ge_atTop (x i - c / 2).toNat] with n hn hb
  --> n : ℕ;  hn : ∀ x ∈ W, ∀ y ∈ W, (proj n) x = (proj n) y ↔ x = y
  --> hb : ∀ i_1 ∈ W, (i_1 i - c / 2).toNat ≤ n
  obtain ⟨q, r, hr, hc⟩ : ∃ (q : ℤ) (r : ℕ), r ≤ 1 ∧ c = 2 * q + r := ⟨c / 2, (c % 2).toNat, by omega⟩
  let C := mkCut n q c r hr (by simp [hc])
  have hv {A} (hA : Half i c A ∧ A ⊆ W) {x} (hx : x ∈ A) :
      C.v (proj n x i) = x i - q ∧ x i - q ≤ n := by
    have := hA.1 x hx
    --> this : c ≤ 2 * x i + 1
    have := hb x (hA.2 hx)
    --> this : (x i - c / 2).toNat ≤ n
    simp only [C, mkCut, proj_apply]
    --> ⊢ ↑(ZMod.val (↑(x i) - ↑q)) = x i - q ∧ x i - q ≤ ↑n
    rw [← Int.cast_sub, ZMod.val_intCast, Int.emod_eq_of_lt] <;> omega
  refine (ET_rp C hβ i).comap (image (proj n)) (fun A hA => forall_mem_image.2 fun x hx => ?_)
    fun A B hA hB => congrArg _ (funext fun S => ?_)
  --> A : Finset Site;  hA : Half i c A ∧ A ⊆ W;  x : Site;  hx : x ∈ A
  --> ⊢ C.h ((proj n) x i) ∨ C.d ((proj n) x i)
  · have := hv hA hx; unfold Cut.h Cut.d; /-> this : ↑(C.v ((proj n) x i)) = x i - q ∧ x i - q ≤ ↑n  ⊢ r ≤ C.v ((proj n) x i) ∧ C.v ((proj n) x i) ≤ n + 3 ∨ r = 1 ∧ (C.v ((proj n) x i) = 0 ∨ C.v ((proj n) x i) = n + 3 + 1) -/ omega
  --> A B : Finset Site;  hA : Half i c A ∧ A ⊆ W;  hB : Half i c B ∧ B ⊆ W;  S : Finset (Fin 3 → Cyc n)
  --> ⊢ (∏ x ∈ image (⇑(proj n)) A, if x ∈ image (⇑(proj n)) B ∧ C.d (x i) then kap β i * sp S x - sp S (refl i (↑c) x) else sp S (refl i (↑c) x)) * ∏ x ∈ image (⇑(proj n)) B, sp S x = (down n) (Ker β i c A B) S
  · rw [prod_image fun a ha b hb => (hn a (hA.2 ha) b (hA.2 hb)).1,
      prod_image fun a ha b hb => (hn a (hB.2 ha) b (hB.2 hb)).1]
    --> ⊢ (∏ x ∈ A, if (proj n) x ∈ image (⇑(proj n)) B ∧ C.d ((proj n) x i) then kap β i * sp S ((proj n) x) - sp S (refl i (↑c) ((proj n) x)) else sp S (refl i (↑c) ((proj n) x))) * ∏ x ∈ B, sp S ((proj n) x) = (down n) (Ker β i c A B) S
    simp only [Ker, map_mul, map_prod, Pi.mul_apply, Finset.prod_apply, down_σ]
    --> ⊢ … = (∏ c_1 ∈ A, (down n) (if c_1 ∈ B ∧ c = 2 * c_1 i + 1 then kap β i • σ c_1 - σ (refl i c c_1) else σ (refl i c c_1)) S) * ∏ x ∈ B, sp S ((proj n) x)
    congr 1
    --> ⊢ … = ∏ c_1 ∈ A, …
    refine prod_congr rfl fun x hx => ?_
    --> x : Site;  hx : x ∈ A
    --> ⊢ (if … then … else sp S (refl i (↑c) ((proj n) x))) = (down n) (if x ∈ B ∧ c = 2 * x i + 1 then kap β i • σ x - σ (refl i c x) else σ (refl i c x)) S
    have a : proj n x ∈ B.image (proj n) ↔ x ∈ B := ⟨fun h => by
      --> h : (proj n) x ∈ image (⇑(proj n)) B  ⊢ x ∈ B
      obtain ⟨z, hz, e⟩ := mem_image.1 h
      --> z : Site;  hz : z ∈ B;  e : (proj n) z = (proj n) x
      rwa [← (hn z (hB.2 hz) x (hA.2 hx)).1 e], mem_image_of_mem _⟩
    have b : C.d (proj n x i) ↔ c = 2 * x i + 1 := by have := hv hA hx; unfold Cut.d; /-> this : ↑(C.v ((proj n) x i)) = x i - q ∧ x i - q ≤ ↑n  ⊢ r = 1 ∧ (C.v ((proj n) x i) = 0 ∨ C.v ((proj n) x i) = n + 3 + 1) ↔ c = 2 * x i + 1 -/ omega
    simp only [a, b]
    --> ⊢ (if x ∈ B ∧ c = 2 * x i + 1 then … else sp S (refl i (↑c) ((proj n) x))) = …
    split_ifs <;> simp [proj_refl]

lemma torus_ir {β : ℝ} (hβ : 0 < β) (W : Finset Site) : ∀ᶠ n in atTop,
    PSD (·.1 ∈ W) (edgeK β fun x => ET β (down n (σ 0 * σ x))) := by
  filter_upwards [proj_inj W] with n hn
  --> n : ℕ;  hn : ∀ x ∈ W, ∀ y ∈ W, (proj n) x = (proj n) y ↔ x = y
  have : PSD (fun _ => True) (edgeQ (R := Cyc n) β) := fun ι s A u _ => by
    --> ι : Type;  s : Finset ι;  A : ι → (Fin 3 → Cyc n) × Fin 3;  u : ι → ℝ
    --> x✝ : ∀ a ∈ s, (fun x => True) (A a)  ⊢ 0 ≤ ∑ a ∈ s, ∑ b ∈ s, u a * u b * edgeQ β (A a) (A b)
    have h (f : _ → ℝ) : ∑ e, (∑ a ∈ s, if A a = e then u a else 0) * f e = ∑ a ∈ s, u a * f (A a) := by
      simp only [sum_mul]; rw [sum_comm]; /-> ⊢ ∑ y ∈ s, ∑ x, (if A y = x then u y else 0) * f x = ∑ a ∈ s, u a * f (A a) -/ simp
    simpa only [mul_assoc, ← mul_sum, h] using edgeQ_psd hβ
      (fun z => ⟨_, _, mkCut n z _ 1 le_rfl rfl, by simp [mkCut]⟩)
      fun e => ∑ a ∈ s, if A a = e then u a else 0
  --> this : PSD (fun x => True) (edgeQ β)
  refine this.comap (fun e => (proj n e.1, e.2)) (by simp) fun e f he hf => ?_
  --> e f : Site × Fin 3;  he : e.1 ∈ W;  hf : f.1 ∈ W
  --> ⊢ edgeQ β ((proj n) e.1, e.2) ((proj n) f.1, f.2) = edgeK β (fun x => (ET β) ((down n) (σ 0 * σ x))) e f
  have := down_GT β n (Pi.single e.2 1) 0
  --> this : (ET β) ((down n) (σ 0 * σ (Pi.single e.2 1 - 0))) = GT β ((proj n) (Pi.single e.2 1)) ((proj n) 0)
  rw [sub_zero, GT_comm, map_zero, proj_single] at this
  --> this : (ET β) ((down n) (σ 0 * σ (Pi.single e.2 1))) = GT β 0 (Pi.single e.2 1)
  simp only [edgeQ, edgeK, down_GT, res, resT, this, Prod.ext_iff, hn _ he _ hf, map_add, proj_single]

theorem exists_state {β : ℝ} (hβ : 0 < β) : ∃ μ, State β μ := by
  have h (F : Obs) : ∃ a, Tendsto (fun n => ET β (down n F)) (hyperfilter ℕ) (𝓝 a) := by
    have this (n) : ET β (down n F) ∈ Set.Icc (-‖F‖) ‖F‖ :=
      ⟨(Sys.ex_const _ _ _ _).ge.trans (Sys.ex_mono _ _ _ fun S _ => F.neg_norm_le_apply _),
        (Sys.ex_mono _ _ _ fun S _ => F.apply_le_norm _).trans (Sys.ex_const _ _ _ _).le⟩
    obtain ⟨a, -, h⟩ := isCompact_Icc.ultrafilter_le_nhds'
      ((hyperfilter ℕ).map fun n => ET β (down n F)) (Ultrafilter.mem_map.2 (univ_mem' this))
    --> a : ℝ;  h : ↑(Ultrafilter.map (fun n => (ET β) ((down n) F)) (hyperfilter ℕ)) ≤ 𝓝 a
    exact ⟨a, h⟩
  choose f hf using h
  --> f : Obs → ℝ;  hf : ∀ (F : Obs), Tendsto (fun n => (ET β) ((down n) F)) (↑(hyperfilter ℕ)) (𝓝 (f F))
  obtain ⟨μ, h⟩ : ∃ μ : Obs →ₗ[ℝ] ℝ, ∀ F, Tendsto (fun n => ET β (down n F)) (hyperfilter ℕ) (𝓝 (μ F)) :=
    ⟨linearMapOfTendsto f (fun n => (ET β).comp (down n).toLinearMap) (tendsto_pi_nhds.2 hf), hf⟩
  have cst {F a} (e : ∀ᶠ n in atTop, ET β (down n F) = a) : μ F = a :=
    tendsto_nhds_unique (h F) (tendsto_nhds_of_eventually_eq (Nat.hyperfilter_le_atTop e))
  refine ⟨μ, cst (.of_forall fun n => Sys.ex_const _ _ _ 1), fun {g} hg F => ?_, fun {F} hF => ?_,
    fun x F hF => cst ?_, fun i c ι s A u hA => ?_, fun ι s A u _ => ?_, fun m x hx =>
    le_of_tendsto (h _) (Nat.hyperfilter_le_atTop (torus_far hβ.le m x hx))⟩
  --> g : (Fin 3 → ℤ) → Fin 3 → ℤ;  hg : IsSym g;  F : Obs  ⊢ μ ((act g) F) = μ F
  · refine tendsto_nhds_unique (h _) ((h F).congr fun n => ?_)
    --> n : ℕ  ⊢ (ET β) ((down n) F) = (ET β) ((down n) ((act g) F))
    choose v hv using hg
    --> v : Fin 3 → ℤ
    --> hv : ∀ (l : Fin 3), (∀ (x : Fin 3 → ℤ), g x l = v l + x l) ∨ ∀ (x : Fin 3 → ℤ), g x l = v l - x l
    have := fun l => Classical.dec (∀ x, g x l = v l + x l)
    --> this : (l : Fin 3) → Decidable (∀ (x : Fin 3 → ℤ), g x l = v l + x l)
    rw [← ET_pull β (R := Cyc n) (g := fun x l => if ∀ x, g x l = v l + x l then v l + x l else v l - x l)
      fun l => ⟨v l, by simp only; /-> l : Fin 3  ⊢ (∀ (x : Fin 3 → Cyc n), (if ∀ (x : Fin 3 → ℤ), g x l = v l + x l then ↑(v l) + x l else ↑(v l) - x l) = ↑(v l) + x l) ∨ ∀ (x : Fin 3 → Cyc n), (if ∀ (x : Fin 3 → ℤ), g x l = v l + x l then ↑(v l) + x l else ↑(v l) - x l) = ↑(v l) - x l -/ split_ifs <;> simp⟩]
    --> ⊢ ((ET β) fun S => (down n) F (pull (fun x l => if ∀ (x : Fin 3 → ℤ), g x l = v l + x l then ↑(v l) + x l else ↑(v l) - x l) S)) = (ET β) ((down n) ((act g) F))
    refine congrArg _ (funext fun S => congrArg F (funext fun x => ?_))
    --> S : Finset (Fin 3 → Cyc n);  x : Site
    --> ⊢ decide ((proj n) x ∈ pull … S) = { toFun := fun ω x => ω (g x), continuous_toFun := ⋯ } (fun x => decide ((proj n) x ∈ S)) x
    simp only [pull, mem_filter, mem_univ, true_and]
    --> ⊢ decide ((fun l => if … then ↑(v l) + (proj n) x l else ↑(v l) - (proj n) x l) ∈ S) = …
    refine congrArg (fun y => decide (y ∈ S)) (funext fun l => ?_)
    --> l : Fin 3  ⊢ (if … then ↑(v l) + (proj n) x l else ↑(v l) - (proj n) x l) = (proj n) (g x) l
    simp only [proj_apply]
    --> ⊢ (if ∀ (x : Fin 3 → ℤ), g x l = v l + x l then ↑(v l) + ↑(x l) else ↑(v l) - ↑(x l)) = ↑(g x l)
    split_ifs with e
    --> e : ∀ (x : Fin 3 → ℤ), g x l = v l + x l  ⊢ ↑(v l) + ↑(x l) = ↑(g x l)
    · simp [e]
    --> e : ¬∀ (x : Fin 3 → ℤ), g x l = v l + x l  ⊢ ↑(v l) - ↑(x l) = ↑(g x l)
    · simp [(hv l).resolve_left e]
  --> F : Obs;  hF : F ∈ Mon Set.univ  ⊢ μ F ∈ Set.Icc 0 1
  · refine isClosed_Icc.mem_of_tendsto (h F) (.of_forall fun n => ?_)
    --> n : ℕ  ⊢ (ET β) ((down n) F) ∈ Set.Icc 0 1
    have : Chr (down n F) := by
      induction hF using Submonoid.closure_induction with
      --> h : x✝ ∈ σ '' Set.univ  ⊢ Chr ((down n) x✝)
      | mem _ h => obtain ⟨x, -, rfl⟩ := h; rw [down_σ]; /-> h : ∀ (F : Obs), Tendsto (fun n => (ET β) ((down n) F)) (↑(hyperfilter ℕ)) (𝓝 (μ F));  x : Site  ⊢ Chr fun S => sp S ((proj n) x) -/ exact chr_sp _
      --> ⊢ Chr ((down n) 1)
      | one => exact Chr.one
      --> hx✝ : x✝ ∈ Submonoid.closure (σ '' Set.univ);  hy✝ : y✝ ∈ Submonoid.closure (σ '' Set.univ)
      --> a : Chr ((down n) x✝);  b : Chr ((down n) y✝)  ⊢ Chr ((down n) (x✝ * y✝))
      | mul _ _ _ _ a b => exact a.mul b
    exact ⟨Sys.ex_nonneg _ _ _ this, Sys.ex_le_one _ _ _ this⟩
  --> x : Site;  F : Obs;  hF : F ∈ Mon {x}ᶜ
  --> ⊢ ∀ᶠ (n : ℕ) in atTop, (ET β) ((down n) (F * σ x * ∏ l, (σ x - tt β l • σ (x + Pi.single l 1)) * (σ x - tt β l • σ (x - Pi.single l 1)))) = 0
  · have : ∀ᶠ n in atTop, ∀ S, down n F (S ∆ {proj n x}) = down n F S := by
      induction hF using Submonoid.closure_induction with
      | mem _ h =>
        --> h : x✝ ∈ σ '' {x}ᶜ
        --> ⊢ ∀ᶠ (n : ℕ) in atTop, ∀ (S : Finset (Fin 3 → Cyc n)), (down n) x✝ (S ∆ {(proj n) x}) = (down n) x✝ S
        obtain ⟨y, hy : y ≠ x, rfl⟩ := h
        --> h : ∀ (F : Obs), Tendsto (fun n => (ET β) ((down n) F)) (↑(hyperfilter ℕ)) (𝓝 (μ F));  y : Site
        --> hy : y ≠ x
        --> ⊢ ∀ᶠ (n : ℕ) in atTop, ∀ (S : Finset (Fin 3 → Cyc n)), (down n) (σ y) (S ∆ {(proj n) x}) = (down n) (σ y) S
        filter_upwards [proj_inj {x, y}] with n hn S
        --> n : ℕ;  hn : ∀ x_1 ∈ {x, y}, ∀ y_1 ∈ {x, y}, (proj n) x_1 = (proj n) y_1 ↔ x_1 = y_1
        --> S : Finset (Fin 3 → Cyc n)
        simp [sp, mem_symmDiff, hn y (by simp) x (by simp), hy]
      --> ⊢ ∀ᶠ (n : ℕ) in atTop, ∀ (S : Finset (Fin 3 → Cyc n)), (down n) 1 (S ∆ {(proj n) x}) = (down n) 1 S
      | one => exact .of_forall fun _ _ => rfl
      --> hx✝ : x✝ ∈ Submonoid.closure (σ '' {x}ᶜ);  hy✝ : y✝ ∈ Submonoid.closure (σ '' {x}ᶜ)
      --> a : ∀ᶠ (n : ℕ) in atTop, ∀ (S : Finset (Fin 3 → Cyc n)), (down n) x✝ (S ∆ {(proj n) x}) = (down n) x✝ S
      --> b : ∀ᶠ (n : ℕ) in atTop, ∀ (S : Finset (Fin 3 → Cyc n)), (down n) y✝ (S ∆ {(proj n) x}) = (down n) y✝ S
      --> ⊢ ∀ᶠ (n : ℕ) in atTop, ∀ (S : Finset (Fin 3 → Cyc n)), (down n) (x✝ * y✝) (S ∆ {(proj n) x}) = (down n) (x✝ * y✝) S
      | mul _ _ _ _ a b => filter_upwards [a, b] with n a b S; /-> n : ℕ;  a : ∀ (S : Finset (Fin 3 → Cyc n)), (down n) x✝ (S ∆ {(proj n) x}) = (down n) x✝ S;  b : ∀ (S : Finset (Fin 3 → Cyc n)), (down n) y✝ (S ∆ {(proj n) x}) = (down n) y✝ S;  S : Finset (Fin 3 → Cyc n) -/ simp [a, b]
    filter_upwards [this] with n hn
    --> n : ℕ;  hn : ∀ (S : Finset (Fin 3 → Cyc n)), (down n) F (S ∆ {(proj n) x}) = (down n) F S
    rw [← ET_dlr β (proj n x) (fun S => down n F S * sp S (proj n x)) fun S => by
      --> S : Finset (Fin 3 → Cyc n)
      --> ⊢ (down n) F (S ∆ {(proj n) x}) * sp (S ∆ {(proj n) x}) ((proj n) x) = -((down n) F S * sp S ((proj n) x))
      rw [hn, sp_symmDiff, show sp {proj n x} (proj n x) = -1 by simp [sp]]; /-> ⊢ (down n) F S * (sp S ((proj n) x) * -1) = -((down n) F S * sp S ((proj n) x)) -/ ring]
    --> ⊢ … = (ET β) fun S => (down n) F S * sp S ((proj n) x) * ∏ l, (sp S ((proj n) x) - tt β l * sp S ((proj n) x + Pi.single l 1)) * (sp S ((proj n) x) - tt β l * sp S ((proj n) x - Pi.single l 1))
    exact congrArg _ (funext fun S => by simp)
  --> i : Fin 3;  c : ℤ;  ι : Type;  s : Finset ι;  A : ι → Finset Site;  u : ι → ℝ
  --> hA : ∀ a ∈ s, Half i c (A a)
  --> ⊢ 0 ≤ ∑ a ∈ s, ∑ b ∈ s, u a * u b * (fun A B => μ (Ker β i c A B)) (A a) (A b)
  · refine ge_of_tendsto (tendsto_finset_sum _ fun _ _ => tendsto_finset_sum _ fun _ _ =>
      (h _).const_mul _) (Nat.hyperfilter_le_atTop ((torus_rp hβ i c (s.biUnion A)).mono
      fun n hn => hn ι s A u fun a ha => ⟨hA a ha, subset_biUnion_of_mem A ha⟩))
  --> ι : Type;  s : Finset ι;  A : ι → Site × Fin 3;  u : ι → ℝ;  x✝ : ∀ a ∈ s, (fun x => True) (A a)
  --> ⊢ 0 ≤ ∑ a ∈ s, ∑ b ∈ s, u a * u b * edgeK β (fun x => μ (σ 0 * σ x)) (A a) (A b)
  · refine ge_of_tendsto (tendsto_finset_sum _ fun _ _ => tendsto_finset_sum _ fun _ _ =>
      .const_mul _ ?_) (Nat.hyperfilter_le_atTop ((torus_ir hβ (s.image fun a => (A a).1)).mono
      fun n hn => hn ι s A u fun a ha => mem_image_of_mem _ ha))
    --> x✝³ : ι;  x✝² : x✝³ ∈ s;  x✝¹ : ι;  x✝ : x✝¹ ∈ s
    --> ⊢ Tendsto (fun n => edgeK β (fun x => (ET β) ((down n) (σ 0 * σ x))) (A x✝³) (A x✝¹)) (↑(hyperfilter ℕ)) (𝓝 (edgeK β (fun x => μ (σ 0 * σ x)) (A x✝³) (A x✝¹)))
    refine .sub ?_ ((((h _).sub (h _)).sub (h _)).add (h _))
    --> ⊢ Tendsto (fun n => if A x✝³ = A x✝¹ then res β … (A x✝³).2 else 0) (↑(hyperfilter ℕ)) (𝓝 (if A x✝³ = A x✝¹ then res β (fun x => μ (σ 0 * σ x)) (A x✝³).2 else 0))
    split_ifs
    --> h✝ : A x✝³ = A x✝¹
    --> ⊢ Tendsto (fun n => …) (↑(hyperfilter ℕ)) (𝓝 (res β (fun x => μ (σ 0 * σ x)) (A x✝³).2))
    exacts [((h _).const_mul _).const_sub _, tendsto_const_nhds]

variable {β : ℝ} {μ : Obs →ₗ[ℝ] ℝ} (H : State β μ)
include H

/-- The transfer matrix is a contraction. -/
lemma State.rp_sub (i : Fin 3) (c : ℤ) :
    PSD (Half i (c + 1)) fun A B => μ (Ker β i (c + 1) A B) - μ (Ker β i c A B) := by
  intro ι s A u hA
  --> ι : Type;  s : Finset ι;  A : ι → Finset Site;  u : ι → ℝ;  hA : ∀ a ∈ s, Half i (c + 1) (A a)
  --> ⊢ 0 ≤ ∑ a ∈ s, ∑ b ∈ s, u a * u b * (fun A B => μ (Ker β i (c + 1) A B) - μ (Ker β i c A B)) (A a) (A b)
  let m (c) := ∑ a ∈ s, ∑ b ∈ s, u a * u b * μ (Ker β i c (A a) (A b))
  have conv (d) (hd : d ≤ c) : m d - m (d - 1) ≤ m (d + 1) - m d := by
    let τ (x : Site) := x + Pi.single i 1
    have hτ : τ.Injective := add_left_injective _
    have τi (x) : τ x i = x i + 1 := by simp [τ]
    have r1 (d x) : refl i (d + 1) (τ x) = refl i d x := by
      ext l; /-> l : Fin 3  ⊢ refl i (d + 1) (τ x) l = refl i d x l -/ by_cases h : l = i <;> simp [refl, τ, h]
    have r2 (d x) : τ (refl i d x) = refl i (d + 1) x := by
      ext l; by_cases h : l = i <;> simp [refl, τ, h]; /-> l : Fin 3;  h : l = i  ⊢ d - x i + 1 = d + 1 - x i -/ ring
    have k1 {A} (hA : Half i (d + 1) A) (B) : Ker β i (d + 1) (A.image τ) B = Ker β i d A B := by
      rw [Ker, prod_image hτ.injOn]
      --> ⊢ (∏ x ∈ A, if τ x ∈ B ∧ d + 1 = 2 * τ x i + 1 then kap β i • σ (τ x) - σ (refl i (d + 1) (τ x)) else σ (refl i (d + 1) (τ x))) * ∏ x ∈ B, σ x = Ker β i d A B
      refine congrArg (· * _) (prod_congr rfl fun x hx => ?_)
      --> x : Site;  hx : x ∈ A
      --> ⊢ (if τ x ∈ B ∧ d + 1 = 2 * τ x i + 1 then … else σ (refl i (d + 1) (τ x))) = if x ∈ B ∧ d = 2 * x i + 1 then kap β i • σ x - σ (refl i d x) else σ (refl i d x)
      have := hA x hx
      --> this : d + 1 ≤ 2 * x i + 1
      rw [τi, if_neg (by omega), if_neg (by omega), r1]
    have k2 {d A B} (hA : Half i (d + 1) A) (hB : Half i (d + 1) B) :
        μ (Ker β i (d + 1) A (B.image τ)) = μ (Ker β i d A B) := by
      rw [← H.sym (g := τ) (isSym_add _) (Ker β i d A B)]
      --> ⊢ μ (Ker β i (d + 1) A (image τ B)) = μ ((act τ) (Ker β i d A B))
      simp only [Ker, prod_image hτ.injOn, map_mul, map_prod, act_σ]
      --> ⊢ μ ((∏ x ∈ A, if x ∈ image τ B ∧ d + 1 = 2 * x i + 1 then kap β i • σ x - σ (refl i (d + 1) x) else σ (refl i (d + 1) x)) * ∏ x ∈ B, σ (τ x)) = μ ((∏ x ∈ A, (act τ) (if x ∈ B ∧ d = 2 * x i + 1 then kap β i • σ x - σ (refl i d x) else σ (refl i d x))) * ∏ x ∈ B, σ (τ x))
      congr 2
      --> ⊢ … = ∏ x ∈ A, …
      refine prod_congr rfl fun x hx => ?_
      --> x : Site;  hx : x ∈ A
      --> ⊢ (if x ∈ image τ B ∧ d + 1 = 2 * x i + 1 then … else σ (refl i (d + 1) x)) = …
      have := hA x hx
      --> this : d + 1 ≤ 2 * x i + 1
      rw [if_neg, if_neg (by omega), act_σ, r2]
      --> ⊢ ¬(x ∈ image τ B ∧ d + 1 = 2 * x i + 1)
      rintro ⟨h, e⟩
      --> h : x ∈ image τ B;  e : d + 1 = 2 * x i + 1  ⊢ False
      obtain ⟨y, hy, rfl⟩ := mem_image.1 h
      --> y : Site;  hy : y ∈ B;  hx : τ y ∈ A;  this : d + 1 ≤ 2 * τ y i + 1;  h : τ y ∈ image τ B
      --> e : d + 1 = 2 * τ y i + 1
      have := hB y hy; rw [τi] at e; /-> e : d + 1 = 2 * (y i + 1) + 1;  this : d + 1 ≤ 2 * y i + 1 -/ omega
    have := (H.rp i (d + 1)).pair (D' := Half i (d + 1)) (K' := fun A B =>
      μ (Ker β i (d + 1) A B) - μ (Ker β i d A B) - (μ (Ker β i d A B) - μ (Ker β i (d - 1) A B)))
      id (image τ) (-1) (fun A hA => ⟨hA, forall_mem_image.2 fun x hx => by
        --> hA✝ : ∀ a ∈ s, Half i (c + 1) (A✝ a);  A : Finset Site;  hA : Half i (d + 1) A;  x : Site;  hx : x ∈ A
        --> ⊢ d + 1 ≤ 2 * τ x i + 1
        have := hA x hx; rw [τi]; omega⟩) (fun A B hA hB => by
        --> hA✝ : ∀ a ∈ s, Half i (c + 1) (A✝ a);  A B : Finset Site;  hA : Half i (d + 1) A
        --> hB : Half i (d + 1) B
        --> ⊢ μ (Ker β i (d + 1) (id A) (id B)) + -1 * μ (Ker β i (d + 1) (id A) (image τ B)) + -1 * μ (Ker β i (d + 1) (image τ A) (id B)) + -1 * -1 * μ (Ker β i (d + 1) (image τ A) (image τ B)) = μ (Ker β i (d + 1) A B) - μ (Ker β i d A B) - (μ (Ker β i d A B) - μ (Ker β i (d - 1) A B))
        simp only [id, k1 hA, k2 hA hB]
        --> ⊢ μ (Ker β i (d + 1) A B) + -1 * μ (Ker β i d A B) + -1 * μ (Ker β i d A B) + -1 * -1 * μ (Ker β i d A (image τ B)) = …
        rw [← k2 (d := d - 1) (fun x hx => by have := hA x hx; /-> x : Site;  hx : x ∈ A;  this : d + 1 ≤ 2 * x i + 1  ⊢ d - 1 + 1 ≤ 2 * x i + 1 -/ omega)
          (fun x hx => by have := hB x hx; omega), sub_add_cancel]; /-> ⊢ … = … - (μ (Ker β i d A B) - μ (Ker β i d A (image τ B))) -/ ring)
      ι s A u fun a ha x hx => by have := hA a ha x hx; /-> a : ι;  ha : a ∈ s;  x : Site;  hx : x ∈ A a;  this : c + 1 ≤ 2 * x i + 1  ⊢ d + 1 ≤ 2 * x i + 1 -/ omega
    --> this : 0 ≤ ∑ a ∈ s, ∑ b ∈ s, u a * u b * (fun A B => μ (Ker β i (d + 1) A B) - μ (Ker β i d A B) - (μ (Ker β i d A B) - μ (Ker β i (d - 1) A B))) (A a) (A b)
    simpa only [mul_sub, sum_sub_distrib, sub_nonneg] using this
  have bd (d) (hd : d ≤ c) : m d ≤ ∑ a ∈ s, ∑ b ∈ s, |u a * u b| := by
    refine sum_le_sum fun a ha => sum_le_sum fun b _ => ?_
    --> a : ι;  ha : a ∈ s;  b : ι;  x✝ : b ∈ s  ⊢ u a * u b * μ (Ker β i d (A a) (A b)) ≤ |u a * u b|
    have := H.mon (F := Ker β i d (A a) (A b)) (mul_mem (prod_mem fun x hx => by
      --> x : Site;  hx : x ∈ A a
      --> ⊢ (if x ∈ A b ∧ d = 2 * x i + 1 then kap β i • σ x - σ (refl i d x) else σ (refl i d x)) ∈ Mon Set.univ
      have := hA a ha x hx
      --> this : c + 1 ≤ 2 * x i + 1
      rw [if_neg (by omega)]; exact σ_mem trivial) (prod_mem fun _ _ => σ_mem trivial))
    --> this : μ (Ker β i d (A a) (A b)) ∈ Set.Icc 0 1
    exact (mul_le_mul (le_abs_self _) this.2 this.1 (abs_nonneg _)).trans_eq (mul_one _)
  have ind (n : ℕ) : m (c - n + 1) - m (c - n) ≤ m (c + 1) - m c ∧
      m c + n * (m c - m (c + 1)) ≤ m (c - n) := by
    induction n with
    --> ⊢ m (c - ↑0 + 1) - m (c - ↑0) ≤ m (c + 1) - m c ∧ m c + ↑0 * (m c - m (c + 1)) ≤ m (c - ↑0)
    | zero => simp
    | succ n ih =>
      --> ih : m (c - ↑n + 1) - m (c - ↑n) ≤ m (c + 1) - m c ∧ m c + ↑n * (m c - m (c + 1)) ≤ m (c - ↑n)
      --> ⊢ m (c - ↑(n + 1) + 1) - m (c - ↑(n + 1)) ≤ m (c + 1) - m c ∧ m c + ↑(n + 1) * (m c - m (c + 1)) ≤ m (c - ↑(n + 1))
      have := conv (c - n) (by omega)
      --> this : m (c - ↑n) - m (c - ↑n - 1) ≤ m (c - ↑n + 1) - m (c - ↑n)
      push_cast; rw [← sub_sub, sub_add_cancel]
      --> ⊢ m (c - ↑n) - m (c - ↑n - 1) ≤ m (c + 1) - m c ∧ m c + (↑n + 1) * (m c - m (c + 1)) ≤ m (c - ↑n - 1)
      constructor <;> linarith [ih.1, ih.2]
  simp only [mul_sub, sum_sub_distrib, sub_nonneg]
  --> ⊢ ∑ x ∈ s, ∑ x_1 ∈ s, u x * u x_1 * μ (Ker β i c (A x) (A x_1)) ≤ ∑ x ∈ s, ∑ x_1 ∈ s, u x * u x_1 * μ (Ker β i (c + 1) (A x) (A x_1))
  refine le_of_not_gt fun h : m (c + 1) < m c => ?_
  --> h : m (c + 1) < m c  ⊢ False
  obtain ⟨n, hn⟩ := exists_lt_nsmul (sub_pos.2 h) (∑ a ∈ s, ∑ b ∈ s, |u a * u b| - m c)
  --> n : ℕ;  hn : ∑ a ∈ s, ∑ b ∈ s, |u a * u b| - m c < n • (m c - m (c + 1))
  rw [nsmul_eq_mul] at hn
  --> hn : ∑ a ∈ s, ∑ b ∈ s, |u a * u b| - m c < ↑n * (m c - m (c + 1))
  linarith [(ind n).2, bd (c - n) (by omega)]

end
end Ising

end

section -- U.Green


/-! Without long-range order, Gaussian domination bounds the two-point function by the energy of
an explicit flow to infinity. -/

namespace Ising
open Finset Filter Topology
open Problem (Site)
noncomputable section

abbrev Lau := AddMonoidAlgebra ℝ Site

def sh (x : Site) : Lau := AddMonoidAlgebra.single x 1

lemma sh_add (x y) : sh x * sh y = sh (x + y) := by simp [sh]
@[simp] lemma sh_zero : sh 0 = 1 := rfl

def st : Lau →ₐ[ℝ] Lau := AddMonoidAlgebra.mapDomainAlgHom ℝ ℝ (-AddMonoidHom.id Site)

@[simp] lemma st_sh (x) : st (sh x) = sh (-x) := by simp [st, sh]

def ev (G : Site → ℝ) : Lau →ₗ[ℝ] ℝ := (AddMonoidAlgebra.basis Site ℝ).constr ℝ G

@[simp] lemma ev_sh (G x) : ev G (sh x) = G x := by
  rw [← (AddMonoidAlgebra.basis Site ℝ).constr_basis ℝ G x, AddMonoidAlgebra.basis_apply]; rfl

attribute [irreducible] ev st

def dl (x : Site) : ℝ := if x = 0 then 1 else 0

inductive Pos : Lau → Prop
  | sq (u) : Pos (u * st u)
  | add {f g} : Pos f → Pos g → Pos (f + g)

lemma Pos.mul {f g} (hf : Pos f) (hg : Pos g) : Pos (f * g) := by
  induction hf with
  --> a✝¹ : Pos f✝;  a✝ : Pos g✝;  a : Pos (f✝ * g);  b : Pos (g✝ * g)  ⊢ Pos ((f✝ + g✝) * g)
  | add _ _ a b => rw [add_mul]; /-> ⊢ Pos (f✝ * g + g✝ * g) -/ exact a.add b
  | sq u =>
    --> u : Lau  ⊢ Pos (u * st u * g)
    induction hg with
    --> a✝¹ : Pos f✝;  a✝ : Pos g✝;  a : Pos (u * st u * f✝);  b : Pos (u * st u * g✝)
    --> ⊢ Pos (u * st u * (f✝ + g✝))
    | add _ _ a b => rw [mul_add]; /-> ⊢ Pos (u * st u * f✝ + u * st u * g✝) -/ exact a.add b
    --> v : Lau  ⊢ Pos (u * st u * (v * st v))
    | sq v => convert Pos.sq (u * v) using 1; rw [map_mul]; /-> ⊢ u * st u * (v * st v) = u * v * (st u * st v) -/ ring

def posRing : Subsemiring Lau where
  carrier := {f | Pos f}
  mul_mem' := Pos.mul
  add_mem' := Pos.add
  one_mem' := by simpa using Pos.sq 1
  zero_mem' := by simpa using Pos.sq 0

lemma lau_repr (f : Lau) : ∃ (s : Finset Site) (u : Site → ℝ), f = ∑ x ∈ s, u x • sh x :=
  ⟨_, _, by simpa only [Finsupp.linearCombination_apply, Finsupp.sum, AddMonoidAlgebra.basis_apply, sh]
    using ((AddMonoidAlgebra.basis Site ℝ).linearCombination_repr f).symm⟩

lemma sq_sum {ι : Type} (s : Finset ι) (u : ι → ℝ) (f : ι → Lau) :
    (∑ a ∈ s, u a • f a) * st (∑ a ∈ s, u a • f a) = ∑ a ∈ s, ∑ b ∈ s, (u a * u b) • (f a * st (f b)) := by
  simp only [map_sum, map_smul, sum_mul_sum, smul_mul_smul_comm]

lemma Pos.dl {f} (hf : Pos f) : 0 ≤ ev dl f := by
  induction hf with
  --> a✝¹ : Pos f✝;  a✝ : Pos g✝;  a : 0 ≤ (ev Ising.dl) f✝;  b : 0 ≤ (ev Ising.dl) g✝
  --> ⊢ 0 ≤ (ev Ising.dl) (f✝ + g✝)
  | add _ _ a b => rw [map_add]; /-> ⊢ 0 ≤ (ev Ising.dl) f✝ + (ev Ising.dl) g✝ -/ exact add_nonneg a b
  | sq f =>
    --> ⊢ 0 ≤ (ev Ising.dl) (f * st f)
    obtain ⟨s, u, rfl⟩ := lau_repr f
    --> s : Finset Site;  u : Site → ℝ
    --> ⊢ 0 ≤ (ev Ising.dl) ((∑ x ∈ s, u x • sh x) * st (∑ x ∈ s, u x • sh x))
    rw [sq_sum]
    --> ⊢ 0 ≤ (ev Ising.dl) (∑ a ∈ s, ∑ b ∈ s, (u a * u b) • (sh a * st (sh b)))
    simp only [map_sum, map_smul, st_sh, sh_add, ev_sh, Ising.dl, add_neg_eq_zero]
    --> ⊢ 0 ≤ ∑ x ∈ s, ∑ x_1 ∈ s, (u x * u x_1) • if x = x_1 then 1 else 0
    exact sum_nonneg fun a _ => sum_nonneg fun b _ => by
      --> a : Site;  x✝¹ : a ∈ s;  b : Site;  x✝ : b ∈ s  ⊢ 0 ≤ (u a * u b) • if a = b then 1 else 0
      by_cases h : a = b <;> simp [h, mul_self_nonneg]

def lap (x : Site) : Lau := (1 / 4 : ℝ) • (2 - sh x - sh (-x))
def avg (x : Site) : Lau := (1 / 4 : ℝ) • (1 + 1 + sh x + sh (-x))

lemma sh_neg (x) : sh x * sh (-x) = 1 := by simp [sh_add]

lemma lap_eq (x) : lap x = 1 - avg x := by rw [lap, avg, ← one_add_one_eq_two]; /-> ⊢ (1 / 4) • (1 + 1 - sh x - sh (-x)) = 1 - (1 / 4) • (1 + 1 + sh x + sh (-x)) -/ module

lemma Pos.quarter (u) : Pos ((1 / 4 : ℝ) • (u * st u)) := by
  convert Pos.sq ((1 / 2 : ℝ) • u) using 1
  --> ⊢ (1 / 4) • (u * st u) = (1 / 2) • u * st ((1 / 2) • u)
  rw [map_smul, smul_mul_smul_comm]; /-> ⊢ (1 / 4) • (u * st u) = (1 / 2 * (1 / 2)) • (u * st u) -/ norm_num

lemma pos_lap (x) : Pos (lap x) := by
  unfold lap; convert Pos.quarter (1 - sh x) using 2
  --> ⊢ 2 - sh x - sh (-x) = (1 - sh x) * st (1 - sh x)
  simp only [map_sub, map_one, st_sh]; /-> ⊢ 2 - sh x - sh (-x) = (1 - sh x) * (1 - sh (-x)) -/ linear_combination -sh_neg x

lemma pos_avg (x) : Pos (avg x) := by
  unfold avg; convert Pos.quarter (1 + sh x) using 2
  --> ⊢ 1 + 1 + sh x + sh (-x) = (1 + sh x) * st (1 + sh x)
  simp only [map_add, map_one, st_sh]; /-> ⊢ 1 + 1 + sh x + sh (-x) = (1 + sh x) * (1 + sh (-x)) -/ linear_combination -sh_neg x

@[simp] lemma st_avg (x) : st (avg x) = avg x := by
  simp only [avg, map_smul, map_add, map_one, st_sh, neg_neg, add_right_comm _ (sh x)]

def heat (n : Fin 3 → ℕ) : Lau := ∏ l, avg (Pi.single l 1) ^ n l

lemma heat_add (n m) : heat (n + m) = heat n * heat m := by simp [heat, pow_add, prod_mul_distrib]
lemma heat_single (i) : heat (Pi.single i 1) = avg (Pi.single i 1) := by simp [heat, Pi.single_apply]
lemma pos_heat (n) : Pos (heat n) := posRing.prod_mem fun _ _ => posRing.pow_mem (pos_avg _) _
@[simp] lemma st_heat (n) : st (heat n) = heat n := by simp [heat]
@[simp] lemma heat_zero : heat 0 = 1 := by simp [heat]

lemma heat_ind {P : (Fin 3 → ℕ) → Prop} (h0 : P 0) (h : ∀ n i, P n → P (n + Pi.single i 1)) (n) : P n := by
  have this (n i k) (hn : P n) : P (n + Pi.single i k) := by
    induction k with
    --> ⊢ P (n + Pi.single i 0)
    | zero => simpa
    --> ih : P (n + Pi.single i k)  ⊢ P (n + Pi.single i (k + 1))
    | succ k ih => simpa [Pi.single_add, add_assoc] using h _ i ih
  convert this _ 2 (n 2) (this _ 1 (n 1) (this _ 0 (n 0) h0))
  --> ⊢ n = 0 + Pi.single 0 (n 0) + Pi.single 1 (n 1) + Pi.single 2 (n 2)
  ext l; /-> l : Fin 3  ⊢ n l = (0 + Pi.single 0 (n 0) + Pi.single 1 (n 1) + Pi.single 2 (n 2)) l -/ fin_cases l <;> simp

lemma heat_anti {f n m} (hf : Pos f) (h : n ≤ m) : ev dl (heat m * f) ≤ ev dl (heat n * f) := by
  obtain ⟨k, rfl⟩ := exists_add_of_le h
  --> k : Fin 3 → ℕ;  h : n ≤ n + k  ⊢ (ev dl) (heat (n + k) * f) ≤ (ev dl) (heat n * f)
  clear h
  induction k using heat_ind with
  --> ⊢ (ev dl) (heat (n + 0) * f) ≤ (ev dl) (heat n * f)
  | h0 => simp
  | h k i ih =>
    --> i : Fin 3;  ih : (ev dl) (heat (n + k) * f) ≤ (ev dl) (heat n * f)
    --> ⊢ (ev dl) (heat (n + (k + Pi.single i 1)) * f) ≤ (ev dl) (heat n * f)
    have := (((pos_heat (n + k)).mul (pos_lap (Pi.single i 1))).mul hf).dl
    --> this : 0 ≤ (ev dl) (heat (n + k) * lap (Pi.single i 1) * f)
    rw [lap_eq, mul_one_sub, sub_mul, map_sub, ← heat_single, ← heat_add, add_assoc] at this
    --> this : 0 ≤ (ev dl) (heat (n + k) * f) - (ev dl) (heat (n + (k + Pi.single i 1)) * f)
    linarith

def bn (n x : ℕ) : ℝ := (2 * n).choose (n + x) / 4 ^ n

lemma bn_succ (n) (x : ℤ) :
    bn (n + 1) x.natAbs = (2 * bn n x.natAbs + bn n (1 + x).natAbs + bn n (-1 + x).natAbs) / 4 := by
  have h (k) : bn (n + 1) (k + 1) = (2 * bn n (k + 1) + bn n (k + 1 + 1) + bn n k) / 4 := by
    rw [bn, show n + 1 + (k + 1) = n + k + 1 + 1 by ring, Nat.mul_succ]
    --> ⊢ ↑((2 * n + 2).choose (n + k + 1 + 1)) / 4 ^ (n + 1) = (2 * bn n (k + 1) + bn n (k + 1 + 1) + bn n k) / 4
    simp only [bn, Nat.choose_succ_succ', ← add_assoc]; push_cast; /-> ⊢ (↑((2 * n).choose (n + k)) + ↑((2 * n).choose (n + k + 1)) + ↑((2 * n).choose (n + k + 1)) + ↑((2 * n).choose (n + k + 1 + 1))) / 4 ^ (n + 1) = (2 * (↑((2 * n).choose (n + k + 1)) / 4 ^ n) + ↑((2 * n).choose (n + k + 1 + 1)) / 4 ^ n + ↑((2 * n).choose (n + k)) / 4 ^ n) / 4 -/ ring
  rcases e : x.natAbs with _ | k
  --> e : x.natAbs = 0  ⊢ bn (n + 1) 0 = (2 * bn n 0 + bn n (1 + x).natAbs + bn n (-1 + x).natAbs) / 4
  · obtain rfl : x = 0 := by omega
    --> ⊢ bn (n + 1) 0 = (2 * bn n 0 + bn n (1 + 0).natAbs + bn n (-1 + 0).natAbs) / 4
    rw [bn, add_zero, Nat.mul_succ, Nat.choose_succ_succ', ← Nat.choose_symm_half, Nat.choose_succ_succ']
    --> ⊢ ↑((2 * n).choose n + (2 * n).choose (n + 1) + ((2 * n).choose n + (2 * n).choose (n + 1))) / 4 ^ (n + 1) = …
    simp [bn]; /-> ⊢ (↑((2 * n).choose n) + ↑((2 * n).choose (n + 1)) + (↑((2 * n).choose n) + ↑((2 * n).choose (n + 1)))) / 4 ^ (n + 1) = (2 * (↑((2 * n).choose n) / 4 ^ n) + ↑((2 * n).choose (n + 1)) / 4 ^ n + ↑((2 * n).choose (n + 1)) / 4 ^ n) / 4 -/ ring
  --> k : ℕ;  e : x.natAbs = k + 1
  --> ⊢ bn (n + 1) (k + 1) = (2 * bn n (k + 1) + bn n (1 + x).natAbs + bn n (-1 + x).natAbs) / 4
  · obtain ⟨a, b⟩ | ⟨a, b⟩ : (1 + x).natAbs = k ∧ (-1 + x).natAbs = k + 1 + 1 ∨
      (1 + x).natAbs = k + 1 + 1 ∧ (-1 + x).natAbs = k := by omega
    all_goals rw [h, a, b]
    --> ⊢ (2 * bn n (k + 1) + bn n (k + 1 + 1) + bn n k) / 4 = (2 * bn n (k + 1) + bn n k + bn n (k + 1 + 1)) / 4
    ring

lemma bn_nonneg (n x) : 0 ≤ bn n x := by unfold bn; /-> ⊢ 0 ≤ ↑((2 * n).choose (n + x)) / 4 ^ n -/ positivity

lemma bn_le (n x) : bn n x ≤ bn n 0 := by
  unfold bn; gcongr ?_ / _; /-> ⊢ ↑((2 * n).choose (n + x)) ≤ ↑((2 * n).choose (n + 0)) -/ exact_mod_cast Nat.choose_le_centralBinom _ _

lemma bn_sq (n : ℕ) : (2 * n + 1) * bn n 0 ^ 2 ≤ 1 := by
  induction n with
  --> ⊢ (2 * ↑0 + 1) * bn 0 0 ^ 2 ≤ 1
  | zero => simp [bn]
  | succ n ih =>
    --> ih : (2 * ↑n + 1) * bn n 0 ^ 2 ≤ 1  ⊢ (2 * ↑(n + 1) + 1) * bn (n + 1) 0 ^ 2 ≤ 1
    have : bn (n + 1) 0 = bn n 0 * ((2 * n + 1) / (2 * n + 2)) := by
      have := congrArg (Nat.cast (R := ℝ)) (Nat.succ_mul_centralBinom_succ n)
      --> this : ↑((n + 1) * (n + 1).centralBinom) = ↑(2 * (2 * n + 1) * n.centralBinom)
      simp only [bn, Nat.centralBinom, add_zero, pow_succ] at *; push_cast at this
      --> ih : (2 * ↑n + 1) * ((↑((2 * n).choose n) / 4 ^ n) ^ 0 * (↑((2 * n).choose n) / 4 ^ n) * (↑((2 * n).choose n) / 4 ^ n)) ≤ 1
      --> this : (↑n + 1) * ↑((2 * (n + 1)).choose (n + 1)) = 2 * (2 * ↑n + 1) * ↑((2 * n).choose n)
      --> ⊢ ↑((2 * (n + 1)).choose (n + 1)) / (4 ^ n * 4) = ↑((2 * n).choose n) / 4 ^ n * ((2 * ↑n + 1) / (2 * ↑n + 2))
      field_simp; /-> ⊢ ↑((2 * (n + 1)).choose (n + 1)) * 2 * (↑n + 1) = 4 * ↑((2 * n).choose n) * (2 * ↑n + 1) -/ linarith
    refine le_trans ?_ ih
    --> ⊢ (2 * ↑(n + 1) + 1) * bn (n + 1) 0 ^ 2 ≤ (2 * ↑n + 1) * bn n 0 ^ 2
    rw [this]; push_cast; field_simp; /-> ⊢ (2 * (↑n + 1) + 1) * bn n 0 ^ 2 * (2 * ↑n + 1) ≤ 2 ^ 2 * (↑n + 1) ^ 2 * bn n 0 ^ 2 -/ nlinarith [sq_nonneg (bn n 0)]

lemma ev_step (G n i x) : ev G (heat (n + Pi.single i 1) * sh x) = (2 * ev G (heat n * sh x) +
    ev G (heat n * sh (Pi.single i 1 + x)) + ev G (heat n * sh (-Pi.single i 1 + x))) / 4 := by
  simp only [heat_add, heat_single, avg, mul_smul_comm, smul_mul_assoc, map_smul, mul_add, add_mul,
    map_add, mul_one, mul_assoc, sh_add, smul_eq_mul]
  --> ⊢ 1 / 4 * (ev G) (heat n * sh x) + 1 / 4 * (ev G) (heat n * sh x) + 1 / 4 * … + 1 / 4 * … = (2 * (ev G) (heat n * sh x) + (ev G) (heat n * sh (Pi.single i 1 + x)) + (ev G) (heat n * sh (-Pi.single i 1 + x))) / 4
  ring

lemma dl_heat (n x) : ev dl (heat n * sh x) = ∏ l, bn (n l) (x l).natAbs := by
  induction n using heat_ind generalizing x with
  | h0 =>
    --> ⊢ (ev dl) (heat 0 * sh x) = ∏ l, bn (0 l) (x l).natAbs
    have this (k) : bn 0 k = if k = 0 then 1 else 0 := by cases k <;> simp [bn]
    simp [this, dl, prod_boole, funext_iff]
  --> i : Fin 3;  ih : ∀ (x : Site), (ev dl) (heat n * sh x) = ∏ l, bn (n l) (x l).natAbs
  --> ⊢ (ev dl) (heat (n + Pi.single i 1) * sh x) = ∏ l, bn ((n + Pi.single i 1) l) (x l).natAbs
  | h n i ih => rw [ev_step, ih, ih, ih]; /-> ⊢ (2 * ∏ l, bn (n l) (x l).natAbs + ∏ l, bn (n l) ((Pi.single i 1 + x) l).natAbs + ∏ l, bn (n l) ((-Pi.single i 1 + x) l).natAbs) / 4 = … -/ fin_cases i <;> simp [Fin.prod_univ_three, bn_succ] <;> ring

lemma dl_lap (n i x) : ev dl (heat n * (lap (Pi.single i 1) * sh x)) =
    ∏ l, (bn (n l) (x l).natAbs - if l = i then bn (n l + 1) (x l).natAbs else 0) := by
  rw [lap_eq, ← mul_assoc, mul_one_sub, sub_mul, map_sub, ← heat_single, ← heat_add, dl_heat, dl_heat]
  --> ⊢ ∏ l, bn (n l) (x l).natAbs - ∏ l, bn ((n + Pi.single i 1) l) (x l).natAbs = …
  fin_cases i <;> simp [Fin.prod_univ_three] <;> ring

lemma dl_lap_abs (k : ℕ) (i x) :
    (k + 1) * |ev dl (heat (fun _ => k) * (lap (Pi.single i 1) * sh x))| ≤ bn k 0 - bn (k + 1) 0 := by
  have a := ((pos_heat fun _ => k).mul ((pos_lap (Pi.single i 1)).mul (pos_avg x))).dl
  --> a : 0 ≤ (ev dl) ((heat fun x => k) * (lap (Pi.single i 1) * avg x))
  have b := ((pos_heat fun _ => k).mul ((pos_lap (Pi.single i 1)).mul (pos_lap x))).dl
  --> b : 0 ≤ (ev dl) ((heat fun x => k) * (lap (Pi.single i 1) * lap x))
  have c := dl_lap (fun _ => k) i (-x)
  --> c : (ev dl) ((heat fun x => k) * (lap (Pi.single i 1) * sh (-x))) = ∏ l, (bn k ((-x) l).natAbs - if l = i then bn (k + 1) ((-x) l).natAbs else 0)
  simp only [Pi.neg_apply, Int.natAbs_neg, ← dl_lap (fun _ => k)] at c
  --> c : … = (ev dl) ((heat fun x => k) * (lap (Pi.single i 1) * sh x))
  have d : ev dl (heat (fun _ => k) * (lap (Pi.single i 1) * sh 0)) =
      bn k 0 ^ 2 * (bn k 0 - bn (k + 1) 0) := by
    rw [dl_lap]; fin_cases i <;> simp [Fin.prod_univ_three, sq]; ring; ring
  --> d : (ev dl) ((heat fun x => k) * (lap (Pi.single i 1) * sh 0)) = bn k 0 ^ 2 * (bn k 0 - bn (k + 1) 0)
  have e : 0 ≤ bn k 0 - bn (k + 1) 0 := by
    have := bn_succ k 0; simp at this; /-> this : bn (k + 1) 0 = (2 * bn k 0 + bn k 1 + bn k 1) / 4 -/ linarith [bn_le k 1]
  rw [sh_zero] at d
  --> d : (ev dl) ((heat fun x => k) * (lap (Pi.single i 1) * 1)) = bn k 0 ^ 2 * (bn k 0 - bn (k + 1) 0)
  simp only [lap_eq x, avg, mul_smul_comm, mul_add, mul_sub, map_add, map_sub, map_smul, c, d,
    smul_eq_mul] at a b
  --> a : 0 ≤ 1 / 4 * (bn k 0 ^ 2 * bn k 0) - 1 / 4 * (bn k 0 ^ 2 * bn (k + 1) 0) + (1 / 4 * (bn k 0 ^ 2 * bn k 0) - 1 / 4 * (bn k 0 ^ 2 * bn (k + 1) 0)) + 1 / 4 * (ev dl) ((heat fun x => k) * (lap (Pi.single i 1) * sh x)) + 1 / 4 * (ev dl) ((heat fun x => k) * (lap (Pi.single i 1) * sh x))
  --> b : 0 ≤ bn k 0 ^ 2 * bn k 0 - bn k 0 ^ 2 * bn (k + 1) 0 - (1 / 4 * (bn k 0 ^ 2 * bn k 0) - 1 / 4 * (bn k 0 ^ 2 * bn (k + 1) 0) + (1 / 4 * (bn k 0 ^ 2 * bn k 0) - 1 / 4 * (bn k 0 ^ 2 * bn (k + 1) 0)) + 1 / 4 * (ev dl) ((heat fun x => k) * (lap (Pi.single i 1) * sh x)) + 1 / 4 * (ev dl) ((heat fun x => k) * (lap (Pi.single i 1) * sh x)))
  grw [show |ev dl _| ≤ bn k 0 ^ 2 * (bn k 0 - bn (k + 1) 0) from abs_le.2 ⟨by linarith, by linarith⟩,
    ← mul_assoc]
  --> ⊢ (↑k + 1) * bn k 0 ^ 2 * (bn k 0 - bn (k + 1) 0) ≤ bn k 0 - bn (k + 1) 0
  exact mul_le_of_le_one_left e (le_trans (by gcongr; linarith [k.cast_nonneg (α := ℝ)]) (bn_sq k))

lemma heat_small {G : Site → ℝ} (h1 : ∀ x, G x ∈ Set.Icc 0 1) {ε : ℝ} (hε : 0 ≤ ε) {W : Finset Site}
    (h : ∀ x ∉ W, G x ≤ ε) (n x) :
    ev G (heat n * sh x) ∈ Set.Icc 0 (ε + ∑ y ∈ W, ev dl (heat n * sh (x - y))) := by
  induction n using heat_ind generalizing x with
  | h0 =>
    --> ⊢ (ev G) (heat 0 * sh x) ∈ Set.Icc 0 (ε + ∑ y ∈ W, (ev dl) (heat 0 * sh (x - y)))
    simp [dl, sub_eq_zero, (h1 x).1]
    --> ⊢ G x ≤ ε + if x ∈ W then 1 else 0
    split_ifs with m
    --> m : x ∈ W  ⊢ G x ≤ ε + 1
    exacts [by linarith [(h1 x).2], by linarith [h x m]]
  | h n i ih =>
    --> i : Fin 3
    --> ih : ∀ (x : Site), (ev G) (heat n * sh x) ∈ Set.Icc 0 (ε + ∑ y ∈ W, (ev dl) (heat n * sh (x - y)))
    --> ⊢ (ev G) (heat (n + Pi.single i 1) * sh x) ∈ Set.Icc 0 (ε + ∑ y ∈ W, (ev dl) (heat (n + Pi.single i 1) * sh (x - y)))
    have a := ih x; have b := ih (Pi.single i 1 + x); have c := ih (-Pi.single i 1 + x)
    --> a : (ev G) (heat n * sh x) ∈ Set.Icc 0 (ε + ∑ y ∈ W, (ev dl) (heat n * sh (x - y)))
    --> b : (ev G) (heat n * sh (Pi.single i 1 + x)) ∈ Set.Icc 0 (ε + ∑ y ∈ W, (ev dl) (heat n * sh (Pi.single i 1 + x - y)))
    --> c : (ev G) (heat n * sh (-Pi.single i 1 + x)) ∈ Set.Icc 0 (ε + ∑ y ∈ W, (ev dl) (heat n * sh (-Pi.single i 1 + x - y)))
    simp only [ev_step, ← sum_div, sum_add_distrib, ← mul_sum, add_sub_assoc] at b c ⊢
    --> b : … ∈ Set.Icc 0 (ε + ∑ x_1 ∈ W, (ev dl) (heat n * sh (Pi.single i 1 + (x - x_1))))
    --> c : … ∈ Set.Icc 0 (ε + ∑ x_1 ∈ W, (ev dl) (heat n * sh (-Pi.single i 1 + (x - x_1))))
    --> ⊢ (2 * (ev G) (heat n * sh x) + (ev G) (heat n * sh (Pi.single i 1 + x)) + (ev G) (heat n * sh (-Pi.single i 1 + x))) / 4 ∈ Set.Icc 0 (ε + (2 * ∑ i ∈ W, (ev dl) (heat n * sh (x - i)) + ∑ x_1 ∈ W, (ev dl) (heat n * sh (Pi.single i 1 + (x - x_1))) + ∑ x_1 ∈ W, (ev dl) (heat n * sh (-Pi.single i 1 + (x - x_1)))) / 4)
    constructor <;> linarith [a.1, a.2, b.1, b.2, c.1, c.2]

def sched (s : ℕ) : ℕ := 12010210 / 10 ^ s % 10
def schedN (s l : ℕ) : ℕ := ∑ j ∈ range s, if sched j = l then 1 else 0

def heatK (k : ℕ) : Lau := heat fun l => k * (4 - l)

def flow (i : Fin 3) : Lau := ∑ s ∈ range 9, if sched s = i then heat (schedN s ·) else 0

def energy (i : Fin 3) (k : ℕ) (w : Lau) : ℝ := ∑ s ∈ range 9, ∑ t ∈ range 9,
  if sched s = i ∧ sched t = i then
    ev dl (heat (fun l => k * (4 - l) + (schedN s l + schedN t l)) * (lap (Pi.single i 1) * w)) else 0

lemma flow_div : ∑ i, lap (Pi.single i 1) * flow i = 1 - heatK 1 := by
  simp [Fin.sum_univ_three, flow, heatK, heat, Fin.prod_univ_three, sum_range_succ, sched, schedN,
    lap_eq, -sum_boole]
  ring

variable {β : ℝ} {G : Site → ℝ} (H : PSD (fun _ => True) (edgeK β G))
include H

lemma ir_lau (θ : Fin 3 → Lau) :
    ev G ((∑ i, (1 - sh (Pi.single i 1)) * θ i) * st (∑ i, (1 - sh (Pi.single i 1)) * θ i)) ≤
      ∑ i, res β G i * ev dl (θ i * st (θ i)) := by
  choose s u h using fun i => lau_repr (θ i)
  --> s : Fin 3 → Finset Site;  u : Fin 3 → Site → ℝ;  h : ∀ (i : Fin 3), θ i = ∑ x ∈ s i, u i x • sh x
  have := H _ (univ.sigma s) (fun a => (a.2, a.1)) (fun a => u a.1 a.2) (by simp)
  --> this : 0 ≤ ∑ a ∈ univ.sigma s, ∑ b ∈ univ.sigma s, u a.fst a.snd * u b.fst b.snd * edgeK β G (a.snd, a.fst) (b.snd, b.fst)
  have e : ∑ i, (1 - sh (Pi.single i 1)) * θ i =
      ∑ a ∈ univ.sigma s, u a.1 a.2 • (sh a.2 - sh (a.2 + Pi.single a.1 1)) := by
    simp only [sum_sigma, h, mul_sum, mul_smul_comm, ← sh_add]
    --> ⊢ ∑ x, ∑ x_1 ∈ s x, u x x_1 • ((1 - sh (Pi.single x 1)) * sh x_1) = ∑ x, ∑ x_1 ∈ s x, u x x_1 • (sh x_1 - sh x_1 * sh (Pi.single x 1))
    congr! 3; /-> x✝¹ : Fin 3;  a✝¹ : x✝¹ ∈ univ;  x✝ : Site;  a✝ : x✝ ∈ s x✝¹  ⊢ (1 - sh (Pi.single x✝¹ 1)) * sh x✝ = sh x✝ - sh x✝ * sh (Pi.single x✝¹ 1) -/ ring
  simp only [edgeK, mul_sub _ (ite _ _ _), sum_sub_distrib, sub_nonneg] at this
  --> this : ∑ x ∈ univ.sigma s, ∑ x_1 ∈ univ.sigma s, u x.fst x.snd * u x_1.fst x_1.snd * (G (x.snd - x_1.snd) - G (x.snd - (x_1.snd + Pi.single x_1.fst 1)) - G (x.snd + Pi.single x.fst 1 - x_1.snd) + G (x.snd + Pi.single x.fst 1 - (x_1.snd + Pi.single x_1.fst 1))) ≤ ∑ x ∈ univ.sigma s, ∑ x_1 ∈ univ.sigma s, u x.fst x.snd * u x_1.fst x_1.snd * if (x.snd, x.fst) = (x_1.snd, x_1.fst) then res β G x.fst else 0
  convert this using 1
  --> ⊢ … = ∑ x ∈ univ.sigma s, ∑ x_1 ∈ univ.sigma s, u x.fst x.snd * u x_1.fst x_1.snd * (G (x.snd - x_1.snd) - G (x.snd - (x_1.snd + Pi.single x_1.fst 1)) - G (x.snd + Pi.single x.fst 1 - x_1.snd) + G (x.snd + Pi.single x.fst 1 - (x_1.snd + Pi.single x_1.fst 1)))
  · rw [e, sq_sum]
    --> ⊢ (ev G) (∑ a ∈ univ.sigma s, ∑ b ∈ univ.sigma s, (u a.fst a.snd * u b.fst b.snd) • ((sh a.snd - sh (a.snd + Pi.single a.fst 1)) * st (sh b.snd - sh (b.snd + Pi.single b.fst 1)))) = …
    simp only [map_sum, map_smul, smul_eq_mul]
    --> ⊢ ∑ x ∈ univ.sigma s, ∑ x_1 ∈ univ.sigma s, u x.fst x.snd * u x_1.fst x_1.snd * (ev G) ((sh x.snd - sh (x.snd + Pi.single x.fst 1)) * st (sh x_1.snd - sh (x_1.snd + Pi.single x_1.fst 1))) = …
    congr! 3
    --> x✝¹ : (_ : Fin 3) × Site;  a✝¹ : x✝¹ ∈ univ.sigma s;  x✝ : (_ : Fin 3) × Site;  a✝ : x✝ ∈ univ.sigma s
    --> ⊢ (ev G) ((sh x✝¹.snd - sh (x✝¹.snd + Pi.single x✝¹.fst 1)) * st (sh x✝.snd - sh (x✝.snd + Pi.single x✝.fst 1))) = G (x✝¹.snd - x✝.snd) - G (x✝¹.snd - (x✝.snd + Pi.single x✝.fst 1)) - G (x✝¹.snd + Pi.single x✝¹.fst 1 - x✝.snd) + G (x✝¹.snd + Pi.single x✝¹.fst 1 - (x✝.snd + Pi.single x✝.fst 1))
    simp only [map_sub, st_sh, mul_sub, sub_mul, sh_add, ev_sh, ← sub_eq_add_neg]; /-> ⊢ G (x✝¹.snd - x✝.snd) - … - (G (x✝¹.snd - (x✝.snd + Pi.single x✝.fst 1)) - …) = G (x✝¹.snd - x✝.snd) - G (x✝¹.snd - (x✝.snd + Pi.single x✝.fst 1)) - G (x✝¹.snd + Pi.single x✝¹.fst 1 - x✝.snd) + G (x✝¹.snd + Pi.single x✝¹.fst 1 - (x✝.snd + Pi.single x✝.fst 1)) -/ ring
  --> ⊢ … = ∑ x ∈ univ.sigma s, ∑ x_1 ∈ univ.sigma s, u x.fst x.snd * u x_1.fst x_1.snd * if (x.snd, x.fst) = (x_1.snd, x_1.fst) then res β G x.fst else 0
  · rw [sum_sigma]
    --> ⊢ … = ∑ a, ∑ s_1 ∈ s a, ∑ x ∈ univ.sigma s, u ⟨a, s_1⟩.fst ⟨a, s_1⟩.snd * u x.fst x.snd * if (⟨a, s_1⟩.snd, ⟨a, s_1⟩.fst) = (x.snd, x.fst) then res β G ⟨a, s_1⟩.fst else 0
    refine sum_congr rfl fun i _ => ?_
    --> i : Fin 3;  x✝ : i ∈ univ
    --> ⊢ … = ∑ s_1 ∈ s i, ∑ x ∈ univ.sigma s, u ⟨i, s_1⟩.fst ⟨i, s_1⟩.snd * u x.fst x.snd * if (⟨i, s_1⟩.snd, ⟨i, s_1⟩.fst) = (x.snd, x.fst) then res β G ⟨i, s_1⟩.fst else 0
    rw [h, sq_sum, map_sum, mul_sum]
    --> ⊢ ∑ i_1 ∈ s i, res β G i * (ev dl) (∑ b ∈ s i, (u i i_1 * u i b) • (sh i_1 * st (sh b))) = …
    refine sum_congr rfl fun x hx => ?_
    --> x : Site;  hx : x ∈ s i
    --> ⊢ res β G i * (ev dl) (∑ b ∈ s i, (u i x * u i b) • (sh x * st (sh b))) = ∑ x_1 ∈ univ.sigma s, u ⟨i, x⟩.fst ⟨i, x⟩.snd * u x_1.fst x_1.snd * if (⟨i, x⟩.snd, ⟨i, x⟩.fst) = (x_1.snd, x_1.fst) then res β G ⟨i, x⟩.fst else 0
    simp [sum_sigma, sh_add, dl, add_neg_eq_zero, hx, ite_and]
    --> ⊢ res β G i * (u i x * u i x) = ∑ x_1, if x ∈ s x_1 then if i = x_1 then u i x * u x_1 x * res β G i else 0 else 0
    rw [sum_eq_single i (by simp +contextual [eq_comm]) (by simp)]
    --> ⊢ res β G i * (u i x * u i x) = if x ∈ s i then if i = i then u i x * u i x * res β G i else 0 else 0
    simp [hx, mul_comm]

lemma ir_step {w} (hw : Pos w) (k : ℕ) :
    ev G (heatK k * w) - 2 * ev G (heatK (k + 1) * w) + ev G (heatK (k + 1 + 1) * w) ≤
      ∑ i, res β G i / 4 * energy i k w := by
  have h {w} (hw : Pos w) : ev G ((1 - heatK 1) ^ 2 * w) ≤
      ∑ i, res β G i / 4 * ev dl (flow i * flow i * (lap (Pi.single i 1) * w)) := by
    induction hw with
    --> hw : Pos w✝;  a✝¹ : Pos f✝;  a✝ : Pos g✝
    --> a : (ev G) ((1 - heatK 1) ^ 2 * f✝) ≤ ∑ i, res β G i / 4 * (ev dl) (flow i * flow i * (lap (Pi.single i 1) * f✝))
    --> b : (ev G) ((1 - heatK 1) ^ 2 * g✝) ≤ ∑ i, res β G i / 4 * (ev dl) (flow i * flow i * (lap (Pi.single i 1) * g✝))
    --> ⊢ (ev G) ((1 - heatK 1) ^ 2 * (f✝ + g✝)) ≤ ∑ i, res β G i / 4 * (ev dl) (flow i * flow i * (lap (Pi.single i 1) * (f✝ + g✝)))
    | add _ _ a b => simpa only [mul_add, map_add, sum_add_distrib] using add_le_add a b
    | sq u =>
      --> hw : Pos w✝;  u : Lau
      --> ⊢ (ev G) ((1 - heatK 1) ^ 2 * (u * st u)) ≤ ∑ i, res β G i / 4 * (ev dl) (flow i * flow i * (lap (Pi.single i 1) * (u * st u)))
      have := ir_lau H fun i => (1 / 4 : ℝ) • ((1 - sh (-Pi.single i 1)) * flow i * u)
      --> this : (ev G) ((∑ i, (1 - sh (Pi.single i 1)) * (1 / 4) • ((1 - sh (-Pi.single i 1)) * flow i * u)) * st (∑ i, (1 - sh (Pi.single i 1)) * (1 / 4) • ((1 - sh (-Pi.single i 1)) * flow i * u))) ≤ ∑ i, res β G i * (ev dl) ((1 / 4) • ((1 - sh (-Pi.single i 1)) * flow i * u) * st ((1 / 4) • ((1 - sh (-Pi.single i 1)) * flow i * u)))
      have e (x f) : (1 - sh x) * (1 / 4 : ℝ) • ((1 - sh (-x)) * f * u) = lap x * f * u := by
        simp only [lap, mul_smul_comm, smul_mul_assoc]
        --> ⊢ (1 / 4) • ((1 - sh x) * ((1 - sh (-x)) * f * u)) = (1 / 4) • ((2 - sh x - sh (-x)) * f * u)
        congr 1; /-> ⊢ (1 - sh x) * ((1 - sh (-x)) * f * u) = (2 - sh x - sh (-x)) * f * u -/ linear_combination f * u * sh_neg x
      simp only [e, ← sum_mul, flow_div] at this
      --> this : (ev G) ((1 - heatK 1) * u * st ((1 - heatK 1) * u)) ≤ …
      convert this using 2 with i
      --> ⊢ (1 - heatK 1) ^ 2 * (u * st u) = (1 - heatK 1) * u * st ((1 - heatK 1) * u)
      · simp only [map_mul, map_sub, map_one, heatK, st_heat]; /-> ⊢ (1 - heat fun l => 1 * (4 - ↑l)) ^ 2 * (u * st u) = (1 - heat fun l => 1 * (4 - ↑l)) * u * ((1 - heat fun l => 1 * (4 - ↑l)) * st u) -/ ring
      --> i : Fin 3;  a✝ : i ∈ univ
      --> ⊢ … = res β G i * (ev dl) ((1 / 4) • ((1 - sh (-Pi.single i 1)) * flow i * u) * st ((1 / 4) • ((1 - sh (-Pi.single i 1)) * flow i * u)))
      · have : st (flow i) = flow i := by simp [flow, apply_ite st]
        simp only [lap, map_smul, mul_smul_comm, smul_mul_assoc, smul_eq_mul, ← mul_assoc, mul_one_div]
        --> ⊢ res β G i / 4 / 4 * (ev dl) (flow i * flow i * (2 - sh (Pi.single i 1) - sh (-Pi.single i 1)) * u * st u) = res β G i * (1 / 4 / 4) * (ev dl) ((1 - sh (-Pi.single i 1)) * flow i * u * st …)
        refine congrArg₂ (· * ·) (by ring) (congrArg (ev dl) ?_)
        --> ⊢ … * st u = … * …
        simp only [map_mul, map_sub, map_one, st_sh, neg_neg, this]
        --> ⊢ … = … * ((1 - sh (Pi.single i 1)) * flow i * st u)
        linear_combination -flow i ^ 2 * u * st u * sh_neg (Pi.single i 1)
  have s (k) : heatK (k + 1) = heatK k * heatK 1 := by
    simp only [heatK, ← heat_add, add_mul]; /-> ⊢ (heat fun l => k * (4 - ↑l) + 1 * (4 - ↑l)) = heat ((fun l => k * (4 - ↑l)) + fun l => 1 * (4 - ↑l)) -/ rfl
  convert h (w := heatK k * w) ((pos_heat _).mul hw) using 1
  --> ⊢ … = (ev G) ((1 - heatK 1) ^ 2 * (heatK k * w))
  · rw [two_mul, ← map_add, ← map_sub, ← map_add, s (k + 1), s k]
    --> ⊢ (ev G) (heatK k * w - (heatK k * heatK 1 * w + heatK k * heatK 1 * w) + heatK k * heatK 1 * heatK 1 * w) = …
    exact congrArg (ev G) (by ring)
  --> ⊢ ∑ i, res β G i / 4 * energy i k w = ∑ i, res β G i / 4 * (ev dl) (flow i * flow i * (lap (Pi.single i 1) * (heatK k * w)))
  · refine sum_congr rfl fun i _ => congrArg (res β G i / 4 * ·) ?_
    --> i : Fin 3;  x✝ : i ∈ univ
    --> ⊢ energy i k w = (ev dl) (flow i * flow i * (lap (Pi.single i 1) * (heatK k * w)))
    rw [flow, sum_mul_sum]
    --> ⊢ energy i k w = (ev dl) ((∑ i_1 ∈ range 9, ∑ j ∈ range 9, (if sched i_1 = ↑i then heat fun x => schedN i_1 ↑x else 0) * if sched j = ↑i then heat fun x => schedN j ↑x else 0) * …)
    simp only [energy, sum_mul, map_sum, ite_zero_mul_ite_zero]
    --> ⊢ (∑ s ∈ range 9, ∑ t ∈ range 9, if sched s = ↑i ∧ sched t = ↑i then (ev dl) ((heat fun l => k * (4 - ↑l) + (schedN s ↑l + schedN t ↑l)) * (lap (Pi.single i 1) * w)) else 0) = ∑ x ∈ range 9, ∑ x_1 ∈ range 9, (ev dl) ((if sched x = ↑i ∧ sched x_1 = ↑i then (heat fun x_2 => schedN x ↑x_2) * heat fun x => schedN x_1 ↑x else 0) * …)
    refine sum_congr rfl fun a _ => sum_congr rfl fun b _ => ?_
    --> a : ℕ;  x✝¹ : a ∈ range 9;  b : ℕ;  x✝ : b ∈ range 9
    --> ⊢ (if sched a = ↑i ∧ sched b = ↑i then (ev dl) ((heat fun l => k * (4 - ↑l) + (schedN a ↑l + schedN b ↑l)) * (lap (Pi.single i 1) * w)) else 0) = (ev dl) ((if sched a = ↑i ∧ sched b = ↑i then (heat fun x => schedN a ↑x) * heat fun x => schedN b ↑x else 0) * …)
    split_ifs
    --> h✝ : sched a = ↑i ∧ sched b = ↑i
    --> ⊢ … = (ev dl) (((heat fun x => schedN a ↑x) * heat fun x => schedN b ↑x) * …)
    · rw [← Pi.add_def, ← Pi.add_def, heat_add, heat_add, heatK]; /-> ⊢ (ev dl) ((heat fun l => k * (4 - ↑l)) * ((heat fun l => schedN a ↑l) * heat fun l => schedN b ↑l) * (lap (Pi.single i 1) * w)) = (ev dl) (… * (lap (Pi.single i 1) * ((heat fun l => k * (4 - ↑l)) * w))) -/ exact congrArg (ev dl) (by ring)
    --> h✝ : ¬(sched a = ↑i ∧ sched b = ↑i)  ⊢ 0 = (ev dl) (0 * (lap (Pi.single i 1) * (heatK k * w)))
    · simp

omit H in
lemma energy_anti {w} (hw : Pos w) (i) : Antitone (energy i · w) := fun k m h =>
  sum_le_sum fun s _ => sum_le_sum fun t _ => by
    --> ⊢ (if sched s = ↑i ∧ sched t = ↑i then (ev dl) ((heat fun l => m * (4 - ↑l) + (schedN s ↑l + schedN t ↑l)) * (lap (Pi.single i 1) * w)) else 0) ≤ if sched s = ↑i ∧ sched t = ↑i then (ev dl) ((heat fun l => k * (4 - ↑l) + (schedN s ↑l + schedN t ↑l)) * (lap (Pi.single i 1) * w)) else 0
    split_ifs
    --> h✝ : sched s = ↑i ∧ sched t = ↑i
    --> ⊢ (ev dl) ((heat fun l => m * (4 - ↑l) + (schedN s ↑l + schedN t ↑l)) * (lap (Pi.single i 1) * w)) ≤ (ev dl) ((heat fun l => k * (4 - ↑l) + (schedN s ↑l + schedN t ↑l)) * (lap (Pi.single i 1) * w))
    exacts [heat_anti ((pos_lap _).mul hw) fun l => by simp only; gcongr, le_rfl]

omit H in
lemma tail_lemma {g e b : ℕ → ℝ} (hg : Tendsto g atTop (𝓝 0)) (he : Antitone e) (hb : ∀ k, 0 ≤ b k)
    (h1 : ∀ k, g k - 2 * g (k + 1) + g (k + 1 + 1) ≤ e k) (h2 : ∀ k : ℕ, (k + 1) * e k ≤ b k - b (k + 1))
    (n : ℕ) (K : ℕ → ℕ) (K0 : K 0 = 0) (hK : ∀ j < n, K j ≤ K (j + 1)) :
    g 0 ≤ ∑ j ∈ range n, (K (j + 1) - K j) * (K (j + 1) + K j + 1) / 2 * e (K j) + b (K n) := by
  let Φ (k : ℕ) := (k + 1) * g k - k * g (k + 1)
  have s (k : ℕ) : Φ k ≤ Φ (k + 1) + (k + 1) * e k := by
    grw [← h1 k]; simp only [Φ]; push_cast; /-> ⊢ (↑k + 1) * g k - ↑k * g (k + 1) ≤ (↑k + 1 + 1) * g (k + 1) - (↑k + 1) * g (k + 1 + 1) + (↑k + 1) * (g k - 2 * g (k + 1) + g (k + 1 + 1)) -/ linarith
  have s1 (a c) (h : a ≤ c) : Φ a ≤ Φ c + (c - a) * (c + a + 1) / 2 * e a ∧ Φ a - b a ≤ Φ c - b c := by
    induction c, h using Nat.le_induction with
    --> ⊢ Φ a ≤ Φ a + (↑a - ↑a) * (↑a + ↑a + 1) / 2 * e a ∧ Φ a - b a ≤ Φ a - b a
    | base => simp
    | succ c h ih =>
      --> ih : Φ a ≤ Φ c + (↑c - ↑a) * (↑c + ↑a + 1) / 2 * e a ∧ Φ a - b a ≤ Φ c - b c
      --> ⊢ Φ a ≤ Φ (c + 1) + (↑(c + 1) - ↑a) * (↑(c + 1) + ↑a + 1) / 2 * e a ∧ Φ a - b a ≤ Φ (c + 1) - b (c + 1)
      have : (c + 1) * e c ≤ (c + 1) * e a := by grw [he h]
      push_cast; /-> ⊢ Φ a ≤ Φ (c + 1) + (↑c + 1 - ↑a) * (↑c + 1 + ↑a + 1) / 2 * e a ∧ Φ a - b a ≤ Φ (c + 1) - b (c + 1) -/ constructor <;> linarith [ih.1, ih.2, s c, h2 c]
  have s2 (a) : Φ a ≤ b a := by
    by_contra! h
    --> h : b a < Φ a  ⊢ False
    obtain ⟨N, hN⟩ := eventually_atTop.1 (hg.eventually (gt_mem_nhds (half_pos (sub_pos.2 h))))
    --> N : ℕ;  hN : ∀ (b_1 : ℕ), N ≤ b_1 → g b_1 < (Φ a - b a) / 2
    obtain ⟨c, hc⟩ : ∃ c, N + a < c := ⟨_, Nat.lt_succ_self _⟩
    have c0 : (0 : ℝ) < c := by norm_cast; /-> ⊢ 0 < c -/ omega
    have this (k) (hk : c ≤ k) : c * (g k - (Φ a - b a)) ≤ k * -((Φ a - b a) / 2) := by
      induction k, hk using Nat.le_induction with
      --> ⊢ ↑c * (g c - (Φ a - b a)) ≤ ↑c * -((Φ a - b a) / 2)
      | base => gcongr _ * ?_; /-> ⊢ g c - (Φ a - b a) ≤ -((Φ a - b a) / 2) -/ linarith [hN c (by omega)]
      | succ k hk ih =>
        --> ih : ↑c * (g k - (Φ a - b a)) ≤ ↑k * -((Φ a - b a) / 2)
        --> ⊢ ↑c * (g (k + 1) - (Φ a - b a)) ≤ ↑(k + 1) * -((Φ a - b a) / 2)
        have k0 : (0 : ℝ) < k := by norm_cast; /-> ⊢ 0 < k -/ omega
        have : Φ a - b a ≤ (k + 1) * g k - k * g (k + 1) := (s1 a k (by omega)).2.trans (sub_le_self _ (hb k))
        refine le_of_mul_le_mul_left ?_ k0
        --> ⊢ ↑k * (↑c * (g (k + 1) - (Φ a - b a))) ≤ ↑k * (↑(k + 1) * -((Φ a - b a) / 2))
        push_cast
        --> ⊢ ↑k * (↑c * (g (k + 1) - (Φ a - b a))) ≤ ↑k * ((↑k + 1) * -((Φ a - b a) / 2))
        linear_combination (k + 1 : ℝ) * ih + (c : ℝ) * this
    exact not_tendsto_atBot_of_tendsto_nhds ((hg.sub_const _).const_mul _) (tendsto_atBot_mono' _
      (eventually_atTop.2 ⟨c, this⟩) (tendsto_natCast_atTop_atTop.atTop_mul_const_of_neg (by linarith)))
  grw [← s2]
  --> ⊢ g 0 ≤ ∑ j ∈ range n, (↑(K (j + 1)) - ↑(K j)) * (↑(K (j + 1)) + ↑(K j) + 1) / 2 * e (K j) + Φ (K n)
  induction n with
  --> hK : ∀ j < 0, K j ≤ K (j + 1)
  --> ⊢ g 0 ≤ ∑ j ∈ range 0, (↑(K (j + 1)) - ↑(K j)) * (↑(K (j + 1)) + ↑(K j) + 1) / 2 * e (K j) + Φ (K 0)
  | zero => simp [K0, Φ]
  | succ n ih =>
    --> ih : (∀ j < n, K j ≤ K (j + 1)) → g 0 ≤ ∑ j ∈ range n, (↑(K (j + 1)) - ↑(K j)) * (↑(K (j + 1)) + ↑(K j) + 1) / 2 * e (K j) + Φ (K n)
    --> hK : ∀ j < n + 1, K j ≤ K (j + 1)
    --> ⊢ g 0 ≤ ∑ j ∈ range (n + 1), (↑(K (j + 1)) - ↑(K j)) * (↑(K (j + 1)) + ↑(K j) + 1) / 2 * e (K j) + Φ (K (n + 1))
    rw [sum_range_succ]
    --> ⊢ g 0 ≤ ∑ x ∈ range n, (↑(K (x + 1)) - ↑(K x)) * (↑(K (x + 1)) + ↑(K x) + 1) / 2 * e (K x) + (↑(K (n + 1)) - ↑(K n)) * (↑(K (n + 1)) + ↑(K n) + 1) / 2 * e (K n) + Φ (K (n + 1))
    linarith [ih fun j hj => hK j (by omega), (s1 _ _ (hK n (by omega))).1]

theorem green_bound (hβ : 0 < β) (h1 : ∀ x, G x ∈ Set.Icc 0 1)
    (h0 : ∀ ε > 0, ∃ W : Finset Site, ∀ x ∉ W, G x ≤ ε) {ι : Type} (s : Finset ι) (u : ι → ℝ)
    (x : ι → Site) (hw : Pos (∑ a ∈ s, u a • sh (x a)))
    (n : ℕ) (K : ℕ → ℕ) (K0 : K 0 = 0) (hK : ∀ j < n, K j ≤ K (j + 1)) :
    ∑ a ∈ s, u a * G (x a) ≤ ∑ i, res β G i / 4 * (∑ a ∈ s, (u a * ∑ j ∈ range n,
      (K (j + 1) - K j) * (K (j + 1) + K j + 1) / 2 * energy i (K j) (sh (x a)) +
        |u a| * (81 * bn (K n) 0))) := by
  have r0 (i) : 0 ≤ res β G i / 4 := by
    have t := tt_pos hβ i
    --> t : 0 < tt β i
    have : 2 ≤ kap β i := by rw [kap]; field_simp; /-> ⊢ 2 * tt β i ≤ tt β i ^ 2 + 1 -/ nlinarith [sq_nonneg (tt β i - 1)]
    rw [res]; /-> ⊢ 0 ≤ (kap β i - 2 * G (Pi.single i 1)) / 4 -/ linarith [(h1 (Pi.single i 1)).2]
  have lim (x) : Tendsto (fun k => ev G (heatK k * sh x)) atTop (𝓝 0) := by
    have b0 (x) : Tendsto (bn · x) atTop (𝓝 0) :=
      squeeze_zero (bn_nonneg · x) (fun n => (bn_le n x).trans (Real.le_sqrt_of_sq_le (y := 1 / (n + 1)) (by
        --> hw : Pos (∑ a ∈ s, u a • sh (x✝¹ a));  hK : ∀ j < n✝, K j ≤ K (j + 1);  x : ℕ
        --> ⊢ bn n 0 ^ 2 ≤ 1 / (↑n + 1)
        rw [le_div_iff₀' (by positivity)]
        --> ⊢ (↑n + 1) * bn n 0 ^ 2 ≤ 1
        exact le_trans (by gcongr; linarith [n.cast_nonneg (α := ℝ)]) (bn_sq n))))
        (by simpa using (tendsto_one_div_add_atTop_nhds_zero_nat (𝕜 := ℝ)).sqrt)
    have b1 (x) : Tendsto (fun k => ev dl (heatK k * sh x)) atTop (𝓝 0) := by
      simpa [heatK, dl_heat] using tendsto_finset_prod univ fun (l : Fin 3) _ => (b0 (x l).natAbs).comp
        (tendsto_atTop_mono (fun k => Nat.le_mul_of_pos_right (m := 4 - l) k (by omega)) tendsto_id)
    refine Metric.tendsto_nhds.2 fun ε hε => ?_
    --> ε : ℝ;  hε : ε > 0  ⊢ ∀ᶠ (x_1 : ℕ) in atTop, dist ((ev G) (heatK x_1 * sh x)) 0 < ε
    obtain ⟨W, hW⟩ := h0 _ (half_pos hε)
    --> W : Finset Site;  hW : ∀ x ∉ W, G x ≤ ε / 2
    filter_upwards [(tendsto_finset_sum W fun y _ => b1 (x - y)).eventually
      (gt_mem_nhds (a := ε / 2) (by simpa))] with k hk
    --> k : ℕ;  hk : ∑ c ∈ W, (ev dl) (heatK k * sh (x - c)) < ε / 2  ⊢ dist ((ev G) (heatK k * sh x)) 0 < ε
    obtain ⟨a, b⟩ := heat_small h1 (half_pos hε).le hW (fun l => k * (4 - l)) x
    --> a : 0 ≤ (ev G) ((heat fun l => k * (4 - ↑l)) * sh x)
    --> b : (ev G) ((heat fun l => k * (4 - ↑l)) * sh x) ≤ ε / 2 + ∑ y ∈ W, (ev dl) ((heat fun l => k * (4 - ↑l)) * sh (x - y))
    unfold heatK at *
    --> b1 : ∀ (x : Site), Tendsto (fun k => (ev dl) ((heat fun l => k * (4 - ↑l)) * sh x)) atTop (𝓝 0)
    --> hk : ∑ c ∈ W, (ev dl) ((heat fun l => k * (4 - ↑l)) * sh (x - c)) < ε / 2
    --> ⊢ dist ((ev G) ((heat fun l => k * (4 - ↑l)) * sh x)) 0 < ε
    rw [Real.dist_0_eq_abs, abs_of_nonneg a]; /-> ⊢ (ev G) ((heat fun l => k * (4 - ↑l)) * sh x) < ε -/ linarith
  have := tail_lemma (g := fun k => ev G (heatK k * ∑ a ∈ s, u a • sh (x a)))
    (e := fun k => ∑ i, res β G i / 4 * energy i k (∑ a ∈ s, u a • sh (x a)))
    (b := fun k => ∑ i, res β G i / 4 * ∑ a ∈ s, |u a| * (81 * bn k 0)) ?_
    (fun k m h => sum_le_sum fun i _ => mul_le_mul_of_nonneg_left (energy_anti hw i h) (r0 i))
    (fun k => sum_nonneg fun i _ => mul_nonneg (r0 i) (by have := bn_nonneg k 0; /-> k : ℕ;  i : Fin 3;  x✝ : i ∈ univ;  this : 0 ≤ bn k 0  ⊢ 0 ≤ ∑ a ∈ s, |u a| * (81 * bn k 0) -/ positivity))
    (ir_step H hw) (fun k => ?_) n K K0 hK
  --> this : (ev G) (heatK 0 * ∑ a ∈ s, u a • sh (x a)) ≤ ∑ j ∈ range n, (↑(K (j + 1)) - ↑(K j)) * (↑(K (j + 1)) + ↑(K j) + 1) / 2 * ∑ i, res β G i / 4 * energy i (K j) (∑ a ∈ s, u a • sh (x a)) + ∑ i, res β G i / 4 * ∑ a ∈ s, |u a| * (81 * bn (K n) 0)
  · have e (i k) : energy i k (∑ a ∈ s, u a • sh (x a)) = ∑ a ∈ s, u a * energy i k (sh (x a)) := by
      simp only [energy, mul_sum, map_sum, mul_smul_comm, map_smul, smul_eq_mul, mul_ite, mul_zero,
        ite_sum_zero, sum_comm (t := s)]
    convert this using 1
    --> ⊢ ∑ a ∈ s, u a * G (x a) = (ev G) (heatK 0 * ∑ a ∈ s, u a • sh (x a))
    · simp [heatK, heat]
    --> ⊢ … = ∑ j ∈ range n, (↑(K (j + 1)) - ↑(K j)) * (↑(K (j + 1)) + ↑(K j) + 1) / 2 * ∑ i, res β G i / 4 * energy i (K j) (∑ a ∈ s, u a • sh (x a)) + ∑ i, res β G i / 4 * ∑ a ∈ s, |u a| * (81 * bn (K n) 0)
    · simp only [e, sum_add_distrib, mul_add (res β G _ / 4)]
      --> ⊢ ∑ x_1, res β G x_1 / 4 * ∑ x_2 ∈ s, u x_2 * ∑ j ∈ range n, … * energy x_1 (K j) (sh (x x_2)) + ∑ x, res β G x / 4 * ∑ x ∈ s, |u x| * (81 * bn (K n) 0) = ∑ x_1 ∈ range n, (↑(K (x_1 + 1)) - ↑(K x_1)) * (↑(K (x_1 + 1)) + ↑(K x_1) + 1) / 2 * ∑ x_2, res β G x_2 / 4 * ∑ a ∈ s, u a * energy x_2 (K x_1) (sh (x a)) + ∑ x, res β G x / 4 * ∑ x ∈ s, |u x| * (81 * bn (K n) 0)
      rw [add_left_inj]
      --> ⊢ ∑ x_1, res β G x_1 / 4 * ∑ x_2 ∈ s, u x_2 * ∑ j ∈ range n, (↑(K (j + 1)) - ↑(K j)) * (↑(K (j + 1)) + ↑(K j) + 1) / 2 * energy x_1 (K j) (sh (x x_2)) = ∑ x_1 ∈ range n, (↑(K (x_1 + 1)) - ↑(K x_1)) * (↑(K (x_1 + 1)) + ↑(K x_1) + 1) / 2 * ∑ x_2, res β G x_2 / 4 * ∑ a ∈ s, u a * energy x_2 (K x_1) (sh (x a))
      simp only [mul_sum, sum_comm (s := range n)]
      --> ⊢ ∑ x_1, ∑ x_2 ∈ s, ∑ i ∈ range n, res β G x_1 / 4 * (u x_2 * ((↑(K (i + 1)) - ↑(K i)) * (↑(K (i + 1)) + ↑(K i) + 1) / 2 * energy x_1 (K i) (sh (x x_2)))) = ∑ x_1, ∑ y ∈ s, ∑ x_2 ∈ range n, (↑(K (x_2 + 1)) - ↑(K x_2)) * (↑(K (x_2 + 1)) + ↑(K x_2) + 1) / 2 * (res β G x_1 / 4 * (u y * energy x_1 (K x_2) (sh (x y))))
      exact sum_congr rfl fun _ _ => sum_congr rfl fun _ _ => sum_congr rfl fun _ _ => by ring
  --> ⊢ Tendsto (fun k => (ev G) (heatK k * ∑ a ∈ s, u a • sh (x a))) atTop (𝓝 0)
  · simpa [mul_sum] using tendsto_finset_sum s fun a _ => (lim (x a)).const_mul (u a)
  --> k : ℕ
  --> ⊢ (↑k + 1) * ∑ i, res β G i / 4 * energy i k (∑ a ∈ s, u a • sh (x a)) ≤ ∑ i, res β G i / 4 * ∑ a ∈ s, |u a| * (81 * bn k 0) - ∑ i, res β G i / 4 * ∑ a ∈ s, |u a| * (81 * bn (k + 1) 0)
  · rw [mul_sum, ← sum_sub_distrib]
    --> ⊢ ∑ i, (↑k + 1) * (res β G i / 4 * …) ≤ ∑ x, (res β G x / 4 * ∑ a ∈ s, |u a| * (81 * bn k 0) - res β G x / 4 * …)
    refine sum_le_sum fun i _ => ?_
    --> i : Fin 3;  x✝ : i ∈ univ  ⊢ … ≤ res β G i / 4 * ∑ a ∈ s, |u a| * (81 * bn k 0) - res β G i / 4 * …
    rw [mul_left_comm, ← mul_sub]
    --> ⊢ res β G i / 4 * ((↑k + 1) * …) ≤ res β G i / 4 * (∑ a ∈ s, |u a| * (81 * bn k 0) - …)
    refine mul_le_mul_of_nonneg_left ?_ (r0 i)
    --> ⊢ (↑k + 1) * … ≤ ∑ a ∈ s, |u a| * (81 * bn k 0) - …
    have p := (pos_lap (Pi.single i 1)).mul hw
    --> p : Pos (lap (Pi.single i 1) * ∑ a ∈ s, u a • sh (x a))
    have : energy i k (∑ a ∈ s, u a • sh (x a)) ≤ ∑ _ ∈ range 9, ∑ _ ∈ range 9,
        ev dl (heat (fun _ => k) * (lap (Pi.single i 1) * ∑ a ∈ s, u a • sh (x a))) :=
      sum_le_sum fun _ _ => sum_le_sum fun _ _ => by
        --> x✝² : x✝³ ∈ range 9;  x✝ : x✝¹ ∈ range 9
        --> ⊢ (if sched x✝³ = ↑i ∧ sched x✝¹ = ↑i then (ev dl) ((heat fun l => k * (4 - ↑l) + (schedN x✝³ ↑l + schedN x✝¹ ↑l)) * (lap (Pi.single i 1) * ∑ a ∈ s, u a • sh (x a))) else 0) ≤ (ev dl) ((heat fun x => k) * (lap (Pi.single i 1) * ∑ a ∈ s, u a • sh (x a)))
        split_ifs
        --> h✝ : sched x✝³ = ↑i ∧ sched x✝¹ = ↑i
        --> ⊢ (ev dl) ((heat fun l => k * (4 - ↑l) + (schedN x✝³ ↑l + schedN x✝¹ ↑l)) * (lap (Pi.single i 1) * ∑ a ∈ s, u a • sh (x a))) ≤ (ev dl) ((heat fun x => k) * (lap (Pi.single i 1) * ∑ a ∈ s, u a • sh (x a)))
        exacts [heat_anti p fun l => le_add_right (Nat.le_mul_of_pos_right k (by omega)),
          ((pos_heat _).mul p).dl]
    --> this : energy i k (∑ a ∈ s, u a • sh (x a)) ≤ ∑ x_1 ∈ range 9, ∑ x_2 ∈ range 9, (ev dl) ((heat fun x => k) * (lap (Pi.single i 1) * ∑ a ∈ s, u a • sh (x a)))
    grw [this]
    --> ⊢ (↑k + 1) * ∑ x_1 ∈ range 9, ∑ x_2 ∈ range 9, (ev dl) ((heat fun x => k) * (lap (Pi.single i 1) * ∑ a ∈ s, u a • sh (x a))) ≤ …
    simp only [sum_const, card_range, nsmul_eq_mul]
    --> ⊢ (↑k + 1) * (↑9 * (↑9 * …)) ≤ …
    simp only [mul_sum, map_sum, ← sum_sub_distrib, mul_smul_comm, map_smul, smul_eq_mul]
    --> ⊢ ∑ i_1 ∈ s, (↑k + 1) * (↑9 * (↑9 * (u i_1 * (ev dl) ((heat fun x => k) * (lap (Pi.single i 1) * sh (x i_1)))))) ≤ ∑ x ∈ s, (|u x| * (81 * bn k 0) - |u x| * (81 * bn (k + 1) 0))
    refine sum_le_sum fun a _ => ?_
    --> a : ι;  x✝ : a ∈ s
    --> ⊢ (↑k + 1) * (↑9 * (↑9 * (u a * (ev dl) ((heat fun x => k) * (lap (Pi.single i 1) * sh (x a)))))) ≤ |u a| * (81 * bn k 0) - |u a| * (81 * bn (k + 1) 0)
    grw [le_abs_self (u a * _), abs_mul]
    --> ⊢ (↑k + 1) * (↑9 * (↑9 * (|u a| * |…|))) ≤ …
    push_cast
    --> ⊢ (↑k + 1) * (9 * (9 * …)) ≤ …
    linear_combination 81 * |u a| * dl_lap_abs k i (x a)

end
end Ising

end

section -- U.Collect



/-! Expanding the certificate into monomials and collecting equal ones. -/

namespace Ising
open Finset
open Problem (Site)
open Numerics (co bit wgt al be fr vv ga extra LEN nq na nb N tid tq ta tb coef ts tc perm brk acc)
noncomputable section

def pt (c : ℕ) : Site := fun l => co c l

lemma pt_inj : pt.Injective := fun a b h => by
  --> ⊢ a = b
  have h (l) := Int.natCast_inj.1 (congrFun h l)
  --> h : ∀ (l : Fin 3), co a ↑l = co b ↑l
  have h0 := h 0; have h1 := h 1; have h2 := h 2
  --> h0 : co a ↑0 = co b ↑0;  h1 : co a ↑1 = co b ↑1;  h2 : co a ↑2 = co b ↑2
  simp [co] at h0 h1 h2; /-> h0 : a % 1024 = b % 1024;  h1 : a / 1024 % 1024 = b / 1024 % 1024;  h2 : a / 1048576 = b / 1048576 -/ omega

def sg (c : ℕ) : Obs := if c = 0 then 1 else σ (pt c)

@[simp] lemma sg_zero : sg 0 = 1 := rfl

lemma sg_mem {s : Set Site} {c} (h : pt c ∈ s) : sg c ∈ Mon s := by
  unfold sg; split_ifs; /-> h✝ : c = 0  ⊢ 1 ∈ Mon s -/ exacts [one_mem _, σ_mem h]

def Moved (g : Site → Site) (c d : ℕ) : Prop := (d = 0 ↔ c = 0) ∧ (c ≠ 0 → pt d = g (pt c))

lemma Moved.sg {g c d} (h : Moved g c d) : sg d = act g (sg c) := by
  by_cases e : c = 0 <;> simp [Ising.sg, h.1, h.2, e]

def item (q a b : ℕ) : Obs := wgt q a b •
  ((∏ k ∈ range 6, (sg (al q a k) - if fr q a b k = 0 then 0 else vv q k • sg (be q a k))) *
    ∏ k ∈ range (extra + 6), sg (ga q a b k))

def monom (f : ℕ → ℕ) : Obs := ∏ k ∈ range LEN, sg (f k)

lemma inj_of_lt {f : ℕ → ℕ} {n} (h : ∀ i < n - 1, f i < f (i + 1)) : Set.InjOn f (range n) :=
  (strictMonoOn_Iic_of_lt_succ h).injOn.mono fun i hi => by simp at *; /-> hi : i < n  ⊢ i ≤ n - 1 -/ omega

lemma sum_enum {α M : Type} [AddCommMonoid M] {s : Finset α} {n} (e : ℕ → α) (h1 : ∀ i < n, e i ∈ s)
    (h2 : Set.InjOn e (range n)) (h3 : s.card = n) (f : α → M) :
    ∑ a ∈ s, f a = ∑ i ∈ range n, f (e i) := by
  classical
  rw [← sum_image h2, eq_of_subset_of_card_le (image_subset_iff.2 fun i hi => h1 i (mem_range.1 hi))]
  --> ⊢ #s ≤ #(image e (range n))
  rw [card_image_of_injOn h2, card_range, h3]

lemma expand (F : Facts) : ∑ q ∈ range nq, ∑ a ∈ range (na q), ∑ b ∈ range (nb q), item q a b =
    ∑ i ∈ range N, coef i • monom (ts i) := by
  obtain ⟨-, -, -, h1, h2, -⟩ := F
  --> h1 : ∀ i < N, tq (tid i) < nq ∧ ta (tid i) < na (tq (tid i)) ∧ tb (tid i) < nb (tq (tid i)) ∧ ∀ k < 6, bit (tid i % 64) k = 0 ∨ fr (tq (tid i)) (ta (tid i)) (tb (tid i)) k ≠ 0
  --> h2 : ∀ i < N - 1, tid i < tid (i + 1)
  have := sum_enum (n := N) (s := (range nq).sigma fun q => (range (na q)).sigma fun a =>
    (range (nb q)).sigma fun b => Fintype.piFinset fun k : Fin 6 => range (if fr q a b k = 0 then 1 else 2))
    (fun i => ⟨tq (tid i), ta (tid i), tb (tid i), fun k => bit (tid i % 64) k⟩) (fun i hi => ?_)
    (fun i hi j hj e => inj_of_lt h2 hi hj ?_) ?_
    fun ⟨q, a, b, p⟩ => wgt q a b • ((∏ k : Fin 6, (if p k = 0 then 1 else -vv q k) •
      sg (if p k = 0 then al q a k else be q a k)) * ∏ k ∈ range (extra + 6), sg (ga q a b k))
  · simp only [sum_sigma] at this
    refine Eq.trans ?_ (this.trans (sum_congr rfl fun i _ => ?_))
    --> ⊢ … = ∑ x ∈ range nq, ∑ x_1 ∈ range (na x), ∑ x_2 ∈ range (nb x), ∑ x_3 ∈ Fintype.piFinset fun k => range (if fr x x_1 x_2 ↑k = 0 then 1 else 2), wgt x x_1 x_2 • ((∏ x_4, (if x_3 x_4 = 0 then 1 else -vv x ↑x_4) • sg (if x_3 x_4 = 0 then al x x_1 ↑x_4 else be x x_1 ↑x_4)) * ∏ x_4 ∈ range (extra + 6), sg (ga x x_1 x_2 x_4))
    · refine sum_congr rfl fun q _ => sum_congr rfl fun a _ => sum_congr rfl fun b _ => ?_
      --> q : ℕ;  x✝² : q ∈ range nq;  a : ℕ;  x✝¹ : a ∈ range (na q);  b : ℕ;  x✝ : b ∈ range (nb q)
      --> ⊢ item q a b = ∑ x ∈ Fintype.piFinset fun k => range (if fr q a b ↑k = 0 then 1 else 2), wgt q a b • ((∏ x_1, (if x x_1 = 0 then 1 else -vv q ↑x_1) • sg (if x x_1 = 0 then al q a ↑x_1 else be q a ↑x_1)) * ∏ x ∈ range (extra + 6), sg (ga q a b x))
      rw [← smul_sum, ← sum_mul, ← prod_univ_sum _ fun (k : Fin 6) (p : ℕ) =>
        (if p = 0 then 1 else -vv q k) • sg (if p = 0 then al q a k else be q a k), item, prod_range]
      --> ⊢ wgt q a b • ((∏ i, (sg (al q a ↑i) - if fr q a b ↑i = 0 then 0 else vv q ↑i • sg (be q a ↑i))) * ∏ k ∈ range (extra + 6), sg (ga q a b k)) = wgt q a b • ((∏ i, ∑ j ∈ range (if fr q a b ↑i = 0 then 1 else 2), (if j = 0 then 1 else -vv q ↑i) • sg (if j = 0 then al q a ↑i else be q a ↑i)) * …)
      congr 2
      --> ⊢ ∏ i, … = ∏ i, …
      exact prod_congr rfl fun k _ => by split_ifs <;> simp [sum_range_succ, sub_eq_add_neg]
    --> i : ℕ;  x✝ : i ∈ range N
    --> ⊢ wgt (tq (tid i)) (ta (tid i)) (tb (tid i)) • ((∏ x, (if bit (tid i % 64) ↑x = 0 then 1 else -vv (tq (tid i)) ↑x) • sg (if bit (tid i % 64) ↑x = 0 then al (tq (tid i)) (ta (tid i)) ↑x else be (tq (tid i)) (ta (tid i)) ↑x)) * ∏ k ∈ range (extra + 6), sg (ga (tq (tid i)) (ta (tid i)) (tb (tid i)) k)) = coef i • monom (ts i)
    · rw [prod_smul, smul_mul_assoc, smul_smul, coef, monom, LEN, prod_range_add _ 6, prod_range (n := 6),
        prod_range (n := 6)]
      --> ⊢ (… * ∏ i_1, if bit (tid i % 64) ↑i_1 = 0 then 1 else -vv (tq (tid i)) ↑i_1) • ((∏ i_1, sg (if bit (tid i % 64) ↑i_1 = 0 then al (tq (tid i)) (ta (tid i)) ↑i_1 else be (tq (tid i)) (ta (tid i)) ↑i_1)) * …) = (wgt (tq (tid i)) (ta (tid i)) (tb (tid i)) * ∏ i_1, if bit (tid i % 64) ↑i_1 = 0 then 1 else -vv (tq (tid i)) ↑i_1) • ((∏ i_1, sg (ts i ↑i_1)) * ∏ x ∈ range (extra + 6), sg (ts i (6 + x)))
      simp only [ts, Fin.is_lt, if_true, add_lt_iff_neg_left, not_lt_zero, if_false,
        add_tsub_cancel_left]
  --> i : ℕ;  hi : i < N
  --> ⊢ ⟨tq (tid i), ⟨ta (tid i), ⟨tb (tid i), fun k => bit (tid i % 64) ↑k⟩⟩⟩ ∈ (range nq).sigma fun q => (range (na q)).sigma fun a => (range (nb q)).sigma fun b => Fintype.piFinset fun k => range (if fr q a b ↑k = 0 then 1 else 2)
  · obtain ⟨a, b, c, d⟩ := h1 i hi
    --> a : tq (tid i) < nq;  b : ta (tid i) < na (tq (tid i));  c : tb (tid i) < nb (tq (tid i))
    --> d : ∀ k < 6, bit (tid i % 64) k = 0 ∨ fr (tq (tid i)) (ta (tid i)) (tb (tid i)) k ≠ 0
    simp only [mem_sigma, mem_range, Fintype.mem_piFinset]
    --> ⊢ tq (tid i) < nq ∧ ta (tid i) < na (tq (tid i)) ∧ tb (tid i) < nb (tq (tid i)) ∧ ∀ (a : Fin 6), bit (tid i % 64) ↑a < if fr (tq (tid i)) (ta (tid i)) (tb (tid i)) ↑a = 0 then 1 else 2
    refine ⟨a, b, c, fun k => ?_⟩
    --> k : Fin 6  ⊢ bit (tid i % 64) ↑k < if fr (tq (tid i)) (ta (tid i)) (tb (tid i)) ↑k = 0 then 1 else 2
    have := d k k.2
    --> this : bit (tid i % 64) ↑k = 0 ∨ fr (tq (tid i)) (ta (tid i)) (tb (tid i)) ↑k ≠ 0
    have : bit (tid i % 64) k < 2 := Nat.mod_lt _ two_pos
    split_ifs <;> omega
  --> i : ℕ;  hi : i ∈ ↑(range N);  j : ℕ;  hj : j ∈ ↑(range N)
  --> e : (fun i => ⟨tq (tid i), ⟨ta (tid i), ⟨tb (tid i), fun k => bit (tid i % 64) ↑k⟩⟩⟩) i = (fun i => ⟨tq (tid i), ⟨ta (tid i), ⟨tb (tid i), fun k => bit (tid i % 64) ↑k⟩⟩⟩) j
  --> ⊢ tid i = tid j
  · simp only [Sigma.mk.injEq, heq_eq_eq, funext_iff] at e
    --> e : tq (tid i) = tq (tid j) ∧ ta (tid i) = ta (tid j) ∧ tb (tid i) = tb (tid j) ∧ ∀ (x : Fin 6), bit (tid i % 64) ↑x = bit (tid j % 64) ↑x
    generalize tid i = x at e ⊢
    --> x : ℕ
    --> e : tq x = tq (tid j) ∧ ta x = ta (tid j) ∧ tb x = tb (tid j) ∧ ∀ (x_1 : Fin 6), bit (x % 64) ↑x_1 = bit (tid j % 64) ↑x_1
    --> ⊢ x = tid j
    generalize tid j = y at e ⊢
    --> y : ℕ
    --> e : tq x = tq y ∧ ta x = ta y ∧ tb x = tb y ∧ ∀ (x_1 : Fin 6), bit (x % 64) ↑x_1 = bit (y % 64) ↑x_1
    --> ⊢ x = y
    obtain ⟨a, b, c, d⟩ := e
    --> a : tq x = tq y;  b : ta x = ta y;  c : tb x = tb y
    --> d : ∀ (x_1 : Fin 6), bit (x % 64) ↑x_1 = bit (y % 64) ↑x_1
    have h : ∀ x < 64, ∑ k : Fin 6, 2 ^ k.1 * bit x k = x := by decide
    have := h _ (Nat.mod_lt x (by omega))
    --> this : ∑ k, 2 ^ ↑k * bit (x % 64) ↑k = x % 64
    simp only [d, h _ (Nat.mod_lt y (by omega))] at this
    --> this : y % 64 = x % 64
    clear h d
    simp only [tq, ta, tb] at a b c; /-> a : x / 1099511627776 = y / 1099511627776;  b : x / 1048576 % 1048576 = y / 1048576 % 1048576;  c : x / 64 % 16384 = y / 64 % 16384 -/ omega
  --> ⊢ #((range nq).sigma fun q => (range (na q)).sigma fun a => (range (nb q)).sigma fun b => Fintype.piFinset fun k => range (if fr q a b ↑k = 0 then 1 else 2)) = N
  · simp only [card_sigma, Fintype.card_piFinset, card_range, N, Numerics.count, prod_range]

lemma same_monom {i j} (h1 : Numerics.differ i j = 0) (h2 : Numerics.differ j i = 0) :
    monom (tc i) = monom (tc j) := by
  have e (i) (s) (h : (range LEN).image (tc i) ⊆ s) : monom (tc i) = ∏ c ∈ s, sg c ^ Numerics.mult i c := by
    rw [monom, ← prod_fiberwise_of_maps_to' (image_subset_iff.1 h)]
    --> ⊢ ∏ j ∈ s, ∏ i ∈ range LEN with tc i i = j, sg j = ∏ c ∈ s, sg c ^ Numerics.mult i c
    simp [Numerics.mult]
  rw [e i _ subset_union_left, e j _ (subset_union_right (s₁ := (range LEN).image (tc i)))]
  --> ⊢ ∏ c ∈ image (tc i) (range LEN) ∪ ?m.56, sg c ^ Numerics.mult i c = ∏ c ∈ image (tc i) (range LEN) ∪ image (tc j) (range LEN), sg c ^ Numerics.mult j c
  refine prod_congr rfl fun c hc => ?_
  --> c : ℕ;  hc : c ∈ image (tc i) (range LEN) ∪ image (tc j) (range LEN)
  --> ⊢ sg c ^ Numerics.mult i c = sg c ^ Numerics.mult j c
  by_cases h0 : c = 0
  --> h0 : c = 0
  · simp [h0]
  --> h0 : ¬c = 0
  have : sg c ^ 2 = 1 := by simp [sg, h0, sq, σ_sq]
  rw [pow_eq_pow_mod _ this, pow_eq_pow_mod (Numerics.mult j c) this]
  --> ⊢ sg c ^ (Numerics.mult i c % 2) = sg c ^ (Numerics.mult j c % 2)
  congr 1
  --> ⊢ Numerics.mult i c % 2 = Numerics.mult j c % 2
  simp only [mem_union, mem_image] at hc
  --> hc : (∃ a ∈ range LEN, tc i a = c) ∨ ∃ a ∈ range LEN, tc j a = c
  obtain ⟨k, hk, rfl⟩ | ⟨k, hk, rfl⟩ := hc
  --> k : ℕ;  hk : k ∈ range LEN;  h0 : ¬tc i k = 0;  this : sg (tc i k) ^ 2 = 1
  --> ⊢ Numerics.mult i (tc i k) % 2 = Numerics.mult j (tc i k) % 2
  · have := sum_eq_zero_iff.1 h1 k hk
    --> this : (if tc i k = 0 then 0 else (Numerics.mult i (tc i k) + Numerics.mult j (tc i k)) % 2) = 0
    rw [if_neg h0] at this; /-> this : (Numerics.mult i (tc i k) + Numerics.mult j (tc i k)) % 2 = 0 -/ omega
  --> k : ℕ;  hk : k ∈ range LEN;  h0 : ¬tc j k = 0;  this : sg (tc j k) ^ 2 = 1
  --> ⊢ Numerics.mult i (tc j k) % 2 = Numerics.mult j (tc j k) % 2
  · have := sum_eq_zero_iff.1 h2 k hk
    --> this : (if tc j k = 0 then 0 else (Numerics.mult j (tc j k) + Numerics.mult i (tc j k)) % 2) = 0
    rw [if_neg h0] at this; /-> this : (Numerics.mult j (tc j k) + Numerics.mult i (tc j k)) % 2 = 0 -/ omega

lemma moved_of {g : Site → Site} {c d : ℕ} {P : ℕ → Prop} [DecidablePred P]
    (h : (if c = 0 then d else if d = 0 then 1 else ∑ l ∈ range 3, if P l then 0 else 1) = 0)
    (hP : ∀ l : Fin 3, P l → pt d l = g (pt c) l) : Moved g c d := by
  split_ifs at h with a b
  --> a : c = 0;  h : d = 0
  · simp [Moved, a, h]
  --> a : ¬c = 0;  b : ¬d = 0;  h : (∑ l ∈ range 3, if P l then 0 else 1) = 0
  · exact ⟨by simp [a, b], fun _ => funext fun l => hP l (by
      --> x✝ : c ≠ 0;  l : Fin 3  ⊢ P ↑l
      simpa using sum_eq_zero_iff.1 h l (mem_range.2 l.2))⟩

lemma items_lt (F : Facts) {β μ} (H : State β μ) :
    μ (∑ q ∈ range nq, ∑ a ∈ range (na q), ∑ b ∈ range (nb q), item q a b) < 1 := by
  rw [expand F]
  --> ⊢ μ (∑ i ∈ range N, coef i • monom (ts i)) < 1
  obtain ⟨-, -, -, -, -, h1, h2, h3, h4, h5, -⟩ := F
  --> h1 : ∀ i < N, ∀ k < LEN, Numerics.istr (ts i k) (tc i k) (Numerics.sgn i) (Numerics.org i (Numerics.sgn i)) = 0
  --> h2 : ∀ j < N, perm j < N;  h3 : ∀ j < N - 1, Numerics.s0 (perm j) < Numerics.s0 (perm (j + 1))
  --> h4 : ∀ j < N, brk j ≠ 0 ∨ Numerics.differ (perm j) (perm (j + 1)) = 0 ∧ Numerics.differ (perm (j + 1)) (perm j) = 0
  --> h5 : (∑ j ∈ range N, if brk j = 0 then 0 else max 0 (acc j + coef (perm j))) < 1
  rw [sum_enum perm (fun j hj => mem_range.2 (h2 j hj))
    (fun i hi j hj e => inj_of_lt (f := fun j => Numerics.s0 (perm j)) h3 hi hj (by simp only [e]))
    (card_range _), map_sum]
  --> ⊢ ∑ x ∈ range N, μ (coef (perm x) • monom (ts (perm x))) < 1
  have e (i) (hi : i < N) : μ (monom (ts i)) = μ (monom (tc i)) := by
    have h := h1 i hi
    --> h : ∀ k < LEN, Numerics.istr (ts i k) (tc i k) (Numerics.sgn i) (Numerics.org i (Numerics.sgn i)) = 0
    generalize Numerics.org _ _ = o at h
    --> o : ℕ;  h : ∀ k < LEN, Numerics.istr (ts i k) (tc i k) (Numerics.sgn i) o = 0
    generalize Numerics.sgn _ = s at h
    --> s : ℕ;  h : ∀ k < LEN, Numerics.istr (ts i k) (tc i k) s o = 0
    rw [← H.sym (g := fun x l => if bit s l = 0 then co o l - 512 + x l else co o l - x l)
      fun l => by simp only; split_ifs; /-> l : Fin 3;  h✝ : bit s ↑l = 0  ⊢ ∃ v, (∀ (x : Fin 3 → ℤ), ↑(co o ↑l) - 512 + x l = v + x l) ∨ ∀ (x : Fin 3 → ℤ), ↑(co o ↑l) - 512 + x l = v - x l -/ exacts [⟨_, .inl fun _ => rfl⟩, ⟨_, .inr fun _ => rfl⟩],
      monom, map_prod]
    --> ⊢ μ (∏ x ∈ range LEN, (act fun x l => if bit s ↑l = 0 then ↑(co o ↑l) - 512 + x l else ↑(co o ↑l) - x l) (sg (ts i x))) = μ (monom (tc i))
    refine congrArg _ (prod_congr rfl fun k hk => (moved_of (h k (mem_range.1 hk)) fun l => ?_).sg.symm)
    --> k : ℕ;  hk : k ∈ range LEN;  l : Fin 3
    --> ⊢ (if bit s ↑l = 0 then co (tc i k) ↑l + 512 = co (ts i k) ↑l + co o ↑l else co (tc i k) ↑l + co (ts i k) ↑l = co o ↑l) → pt (tc i k) l = if bit s ↑l = 0 then ↑(co o ↑l) - 512 + pt (ts i k) l else ↑(co o ↑l) - pt (ts i k) l
    simp only [pt]; /-> ⊢ … → ↑(co (tc i k) ↑l) = if bit s ↑l = 0 then ↑(co o ↑l) - 512 + ↑(co (ts i k) ↑l) else ↑(co o ↑l) - ↑(co (ts i k) ↑l) -/ split_ifs <;> omega
  have ind (n) (hn : n ≤ N) : ∑ j ∈ range n, μ (coef (perm j) • monom (ts (perm j))) ≤
      (∑ j ∈ range n, if brk j = 0 then 0 else max 0 (acc j + coef (perm j))) +
        acc n * μ (monom (tc (perm n))) := by
    induction n with
    --> hn : 0 ≤ N  ⊢ ∑ j ∈ range 0, … ≤ (∑ j ∈ range 0, …) + acc 0 * μ (monom (tc (perm 0)))
    | zero => rw [acc]; /-> ⊢ … ≤ … + (if 0 = 0 then 0 else if brk (0 - 1) = 0 then acc (0 - 1) + coef (perm (0 - 1)) else 0) * μ (monom (tc (perm 0))) -/ simp
    | succ n ih =>
      --> ih : n ≤ N → ∑ j ∈ range n, μ (coef (perm j) • monom (ts (perm j))) ≤ (∑ j ∈ range n, if brk j = 0 then 0 else max 0 (acc j + coef (perm j))) + acc n * μ (monom (tc (perm n)))
      --> hn : n + 1 ≤ N
      --> ⊢ ∑ j ∈ range (n + 1), … ≤ (∑ j ∈ range (n + 1), …) + acc (n + 1) * μ (monom (tc (perm (n + 1))))
      grw [sum_range_succ, sum_range_succ, ih (by omega), acc.eq_1 (n + 1), map_smul, e _ (h2 n hn)]
      --> ⊢ (∑ j ∈ range n, …) + acc n * μ (monom (tc (perm n))) + coef (perm n) • μ (monom (tc (perm n))) ≤ ((∑ x ∈ range n, if brk x = 0 then 0 else max 0 (acc x + coef (perm x))) + if brk n = 0 then 0 else max 0 (acc n + coef (perm n))) + (if n + 1 = 0 then 0 else if brk (n + 1 - 1) = 0 then acc (n + 1 - 1) + coef (perm (n + 1 - 1)) else 0) * μ (monom (tc (perm (n + 1))))
      simp only [Nat.succ_ne_zero, if_false, Nat.add_sub_cancel, smul_eq_mul]
      --> ⊢ … + coef (perm n) * μ (monom (tc (perm n))) ≤ ((∑ j ∈ range n, if brk j = 0 then 0 else max 0 (acc j + coef (perm j))) + …) + (if brk n = 0 then acc n + coef (perm n) else 0) * μ (monom (tc (perm (n + 1))))
      split_ifs with h
      --> h : brk n = 0  ⊢ … ≤ … + 0 + (acc n + coef (perm n)) * μ (monom (tc (perm (n + 1))))
      · obtain ⟨a, b⟩ := (h4 n hn).neg_resolve_left h
        --> a : Numerics.differ (perm n) (perm (n + 1)) = 0;  b : Numerics.differ (perm (n + 1)) (perm n) = 0
        rw [same_monom a b]; /-> ⊢ … + acc n * μ (monom (tc (perm (n + 1)))) + coef (perm n) * μ (monom (tc (perm (n + 1)))) ≤ … -/ linarith
      --> h : ¬brk n = 0  ⊢ … ≤ … + max 0 (acc n + coef (perm n)) + 0 * μ (monom (tc (perm (n + 1))))
      · have := H.mon (F := monom (tc (perm n))) (prod_mem fun _ _ => sg_mem trivial)
        --> this : μ (monom (tc (perm n))) ∈ Set.Icc 0 1
        linarith [mul_le_mul (le_max_right 0 (acc n + coef (perm n))) this.2 this.1 (le_max_left _ _)]
  have : acc N = 0 := by
    rw [acc, brk, if_neg (show ¬ (N - 1 + 1 < N ∧ _) from fun h => by have := h.1; omega)]; /-> ⊢ (if N = 0 then 0 else if 1 = 0 then acc (N - 1) + coef (perm (N - 1)) else 0) = 0 -/ simp
  grw [ind N le_rfl, this]
  --> ⊢ (∑ j ∈ range N, if brk j = 0 then 0 else max 0 (acc j + coef (perm j))) + 0 * μ (monom (tc (perm N))) < 1
  linarith

end
end Ising

end

section -- U.Main


/-! Each part of the certificate has a nonnegative mean, if there is no long-range order. -/

namespace Ising
open Finset
open Problem (Site)
open Numerics (co bit wgt al be fr vv ga extra nq na nb beta th kp O NB two Ag Ath axis cen cn nc ni en XI grid ng)
noncomputable section

lemma beta_pos : 0 < beta := by norm_num [beta]

lemma th_eq (i : Fin 3) : th i = tt beta i := by
  rw [th, tt, tanh_exp, abs_of_pos beta_pos]
  --> ⊢ 1 - 2 / (Real.exp (beta * ↑(4 - ↑i) / 2) + 1) = 1 - 2 / (Real.exp (2 * (beta * Problem.coupling i)) + 1)
  congr 4
  --> ⊢ beta * ↑(4 - ↑i) / 2 = 2 * (beta * Problem.coupling i)
  fin_cases i <;> simp [Problem.coupling] <;> ring

lemma kp_eq (i : Fin 3) : kp i = kap beta i := by rw [kp, th_eq, kap]

lemma moved_rf {c d z} {i : Fin 3} (h : Numerics.isrf c d i z = 0) : Moved (refl i z) c d :=
  moved_of h fun l => by simp only [refl, pt, Fin.val_inj]; /-> ⊢ (if l = i then co d ↑l + co c ↑l = z else co d ↑l = co c ↑l) → ↑(co d ↑l) = if l = i then ↑z - ↑(co c ↑l) else ↑(co c ↑l) -/ split_ifs <;> omega

def sites (f : ℕ → ℕ) : Finset Site := ((range 6).filter (f · ≠ 0)).image fun k => pt (f k)

lemma sites_moved {g} {f f' : ℕ → ℕ} (h : ∀ k < 6, Moved g (f k) (f' k)) : sites f' = (sites f).image g := by
  ext x
  --> x : Site  ⊢ x ∈ sites f' ↔ x ∈ image g (sites f)
  simp only [sites, image_image, mem_image, mem_filter, mem_range, Moved, Function.comp] at *
  --> h : ∀ k < 6, (f' k = 0 ↔ f k = 0) ∧ (f k ≠ 0 → pt (f' k) = g (pt (f k)))
  --> ⊢ (∃ a, (a < 6 ∧ f' a ≠ 0) ∧ pt (f' a) = x) ↔ ∃ a, (a < 6 ∧ f a ≠ 0) ∧ g (pt (f a)) = x
  grind

lemma prod_sites {f : ℕ → ℕ} (h : ∀ k < 6, f k ≠ 0 → ∀ j < k, f j ≠ f k) (F : Site → Obs) :
    ∏ x ∈ sites f, F x = ∏ k ∈ range 6, if f k = 0 then 1 else F (pt (f k)) := by
  rw [sites, prod_image, prod_filter]
  --> ⊢ (∏ a ∈ range 6, if f a ≠ 0 then F (pt (f a)) else 1) = ∏ k ∈ range 6, if f k = 0 then 1 else F (pt (f k))
  · simp
  --> ⊢ Set.InjOn (fun k => pt (f k)) ↑({x ∈ range 6 | f x ≠ 0})
  · intro a ha b hb e
    --> a : ℕ;  ha : a ∈ ↑({x ∈ range 6 | f x ≠ 0});  b : ℕ;  hb : b ∈ ↑({x ∈ range 6 | f x ≠ 0})
    --> e : (fun k => pt (f k)) a = (fun k => pt (f k)) b  ⊢ a = b
    have := pt_inj e
    --> this : f a = f b
    simp at ha hb
    --> ha : a < 6 ∧ ¬f a = 0;  hb : b < 6 ∧ ¬f b = 0
    have := h a ha.1 ha.2 b; have := h b hb.1 hb.2 a; /-> this✝ : b < a → f b ≠ f a;  this : a < b → f a ≠ f b -/ omega

lemma refl_comm {i j : Fin 3} (h : i ≠ j) (c d : ℤ) (x) : refl i c (refl j d x) = refl j d (refl i c x) := by
  ext l; simp only [refl]; /-> l : Fin 3  ⊢ (if l = i then c - if l = j then d - x l else x l else if l = j then d - x l else x l) = if l = j then d - if l = i then c - x l else x l else if l = i then c - x l else x l -/ grind

lemma PSD.gram {α : Type} {D : α → Prop} {K : α → α → ℝ} (h : PSD D K) {n : ℕ} (A : ℕ → α)
    (hA : ∀ a < n, D (A a)) {X V : ℕ → ℕ → ℝ} {m}
    (hX : ∀ a < n, ∀ b < n, X a b = ∑ r ∈ range m, V a r * V b r) :
    0 ≤ ∑ a ∈ range n, ∑ b ∈ range n, X a b * K (A a) (A b) := by
  simp only [← mem_range] at hA hX
  --> hA : ∀ a ∈ range n, D (A a);  hX : ∀ a ∈ range n, ∀ b ∈ range n, X a b = ∑ r ∈ range m, V a r * V b r
  refine (sum_nonneg (s := range m) fun r _ => h ℕ _ A (V · r) hA).trans_eq ?_
  --> ⊢ ∑ i ∈ range m, ∑ a ∈ range n, ∑ b ∈ range n, V a i * V b i * K (A a) (A b) = …
  rw [sum_comm]
  --> ⊢ ∑ y ∈ range n, ∑ x ∈ range m, ∑ b ∈ range n, V y x * V b x * K (A y) (A b) = …
  exact sum_congr rfl fun a ha => sum_comm.trans (sum_congr rfl fun b hb => by rw [hX a ha b hb, sum_mul])

lemma Xs_eq (c ty ch a) (ha : a < cn c) (b) (hb : b < cn c) : Numerics.Xs c ty ch a b =
    ∑ r ∈ range (Numerics.rk c ty ch), Numerics.V c ty ch a r * Numerics.V c ty ch b r := by
  rcases le_total a b with h | h <;> simp [Numerics.Xs, Numerics.X, h, ha, hb, mul_comm]

variable {μ : Obs →ₗ[ℝ] ℝ} (H : State beta μ)
include H

lemma ker_refl {i j : Fin 3} (h : i ≠ j) (c d A B) :
    μ (Ker beta i c (A.image (refl j d)) B) = μ (Ker beta i c A (B.image (refl j d))) := by
  have inj := (isSym_refl j d).inj
  --> inj : Function.Injective (refl j d)
  rw [← H.sym (isSym_refl j d)]
  --> ⊢ μ ((act (refl j d)) (Ker beta i c (image (refl j d) A) B)) = μ (Ker beta i c A (image (refl j d) B))
  simp only [Ker, prod_image inj.injOn, map_mul, map_prod, act_σ]
  --> ⊢ μ ((∏ x ∈ A, (act (refl j d)) (if refl j d x ∈ B ∧ c = 2 * refl j d x i + 1 then kap beta i • σ (refl j d x) - σ (refl i c (refl j d x)) else σ (refl i c (refl j d x)))) * ∏ x ∈ B, σ (refl j d x)) = μ ((∏ x ∈ A, if x ∈ image (refl j d) B ∧ c = 2 * x i + 1 then kap beta i • σ x - σ (refl i c x) else σ (refl i c x)) * ∏ x ∈ B, σ (refl j d x))
  congr 2
  --> ⊢ ∏ x ∈ A, … = ∏ x ∈ A, …
  refine prod_congr rfl fun x _ => ?_
  --> x : Fin 3 → ℤ;  x✝ : x ∈ A
  --> ⊢ (act (refl j d)) (if refl j d x ∈ B ∧ c = 2 * refl j d x i + 1 then kap beta i • σ (refl j d x) - σ (refl i c (refl j d x)) else σ (refl i c (refl j d x))) = if x ∈ image (refl j d) B ∧ c = 2 * x i + 1 then kap beta i • σ x - σ (refl i c x) else σ (refl i c x)
  have a : refl j d x i = x i := by simp [refl, h]
  have b : refl j d x ∈ B ↔ x ∈ B.image (refl j d) := by rw [← inj.mem_finset_image, refl_refl]
  simp only [a, b]
  --> ⊢ (act (refl j d)) (if … then kap beta i • σ (refl j d x) - σ (refl i c (refl j d x)) else σ (refl i c (refl j d x))) = if x ∈ image (refl j d) B ∧ c = 2 * x i + 1 then kap beta i • σ x - σ (refl i c x) else σ (refl i c x)
  split_ifs <;> simp [refl_comm h]

lemma rp_items (F : Facts) (c) (hc : c < nc) : 0 ≤ ∑ ty ∈ range 2, ∑ g ∈ range 4,
    ∑ a ∈ range (cn c), ∑ b ∈ range (cn c), μ (item (3 + ((c * 2 + ty) * 4 + g)) a b) := by
  obtain ⟨hi, h⟩ := F.1 c hc
  --> hi : axis c < 3
  obtain ⟨i, hi⟩ : ∃ i : Fin 3, axis c = i := ⟨⟨_, hi⟩, rfl⟩
  obtain ⟨j, hj, ij⟩ : ∃ j : Fin 3, (i.1 + 1) % 3 = j ∧ i ≠ j := ⟨i + 1, by omega⟩
  obtain ⟨l, hl, il⟩ : ∃ l : Fin 3, (i.1 + 2) % 3 = l ∧ i ≠ l := ⟨i + 2, by omega⟩
  have g0 (a k) : Ag c 0 a k = Numerics.A c a k := by simp [Ag]
  simp only [hi, hj, hl, g0] at h
  --> h : ∀ a < cn c, ∀ k < 6, (Numerics.A c a k = 0 ∨ 100 ≤ co (Numerics.A c a k) ↑i ∧ ∀ j < k, Numerics.A c a j ≠ Numerics.A c a k) ∧ (∀ ty < 2, Numerics.isrf (Numerics.A c a k) (Ath c ty a k) (↑i) (200 + ty) = 0) ∧ Numerics.isrf (Numerics.A c a k) (Ag c 1 a k) (↑j) (cen c ↑j) = 0 ∧ Numerics.isrf (Numerics.A c a k) (Ag c 2 a k) (↑l) (cen c ↑l) = 0 ∧ Numerics.isrf (Ag c 2 a k) (Ag c 3 a k) (↑j) (cen c ↑j) = 0
  let r1 := refl j (cen c j : ℤ)
  let r2 := refl l (cen c l : ℤ)
  let r (g : ℕ) := (if g % 2 = 1 then r1 else id) ∘ if 2 ≤ g then r2 else id
  let A (a) := sites (Numerics.A c a)
  have nd (a) (ha : a < cn c) := prod_sites fun k hk e => ((h a ha k hk).1.resolve_left e).2
  --> nd : ∀ a < cn c, ∀ (F : Site → Obs), ∏ x ∈ sites (Numerics.A c a), F x = ∏ k ∈ range 6, if Numerics.A c a k = 0 then 1 else F (pt (Numerics.A c a k))
  have hA (a) (ha : a < cn c) : Half i 201 (A a) := forall_mem_image.2 fun k hk => by
    --> a : ℕ;  ha : a < cn c;  k : ℕ;  hk : k ∈ {x ∈ range 6 | Numerics.A c a x ≠ 0}
    --> ⊢ 201 ≤ 2 * pt (Numerics.A c a k) i + 1
    simp only [mem_filter, mem_range] at hk
    --> hk : k < 6 ∧ Numerics.A c a k ≠ 0
    have := ((h a ha k hk.1).1.resolve_left hk.2).1
    --> this : 100 ≤ co (Numerics.A c a k) ↑i
    simp only [pt]; /-> ⊢ 201 ≤ 2 * ↑(co (Numerics.A c a k) ↑i) + 1 -/ omega
  have e (ty) (ht : ty < 2) (g) (hg : g < 4) (a) (ha : a < cn c) (b) (hb : b < cn c) :
      item (3 + ((c * 2 + ty) * 4 + g)) a b =
        Numerics.W c ty g a b • Ker beta i (200 + ty : ℕ) (A a) ((A b).image (r g)) := by
    have m (k) (hk : k < 6) : Moved (r g) (Numerics.A c b k) (Ag c g b k) := by
      obtain ⟨-, -, h1, h2, h3⟩ := h b hb k hk
      --> h1 : Numerics.isrf (Numerics.A c b k) (Ag c 1 b k) (↑j) (cen c ↑j) = 0
      --> h2 : Numerics.isrf (Numerics.A c b k) (Ag c 2 b k) (↑l) (cen c ↑l) = 0
      --> h3 : Numerics.isrf (Ag c 2 b k) (Ag c 3 b k) (↑j) (cen c ↑j) = 0
      have h2 := moved_rf h2
      --> h2 : Moved (refl l ↑(cen c ↑l)) (Numerics.A c b k) (Ag c 2 b k)
      have h3 := moved_rf h3
      --> h3 : Moved (refl j ↑(cen c ↑j)) (Ag c 2 b k) (Ag c 3 b k)
      interval_cases g
      --> hg : 0 < 4  ⊢ Moved (r 0) (Numerics.A c b k) (Ag c 0 b k)
      exacts [by simp [g0, Moved, r], moved_rf h1, h2,
        ⟨h3.1.trans h2.1, fun e => by rw [h3.2 (mt h2.1.1 e), h2.2 e]; /-> hg : 3 < 4;  e : Numerics.A c b k ≠ 0  ⊢ refl j (↑(cen c ↑j)) (refl l (↑(cen c ↑l)) (pt (Numerics.A c b k))) = r 3 (pt (Numerics.A c b k)) -/ rfl⟩]
    have inj : (r g).Injective := .comp (by split_ifs; /-> h✝ : g % 2 = 1  ⊢ Function.Injective r1 -/ exacts [(isSym_refl _ _).inj, fun _ _ => id])
      (by split_ifs; /-> h✝ : 2 ≤ g  ⊢ Function.Injective r2 -/ exacts [(isSym_refl _ _).inj, fun _ _ => id])
    generalize hq : 3 + ((c * 2 + ty) * 4 + g) = q
    --> q : ℕ;  hq : 3 + ((c * 2 + ty) * 4 + g) = q
    --> ⊢ item q a b = Numerics.W c ty g a b • Ker beta i (↑(200 + ty)) (A a) (image (r g) (A b))
    have : q ≠ 0 ∧ q ≠ 1 ∧ q ≠ 2 ∧ (q - 3) / 8 = c ∧ (q - 3) / 4 % 2 = ty ∧ (q - 3) % 4 = g := by omega
    simp only [item, wgt, al, fr, vv, be, ga, this, if_false, hi, kp_eq, mul_smul]
    --> ⊢ Numerics.W c ty g a b • ((-1) ^ ∑ k ∈ range 6, Numerics.touch c ty g a b k) • ((∏ x ∈ range 6, (sg (Ath c ty a x) - if Numerics.touch c ty g a b x = 0 then 0 else kap beta i • sg (Numerics.A c a x))) * ∏ x ∈ range (extra + 6), sg (if x < 6 then Ag c g b x else 0)) = …
    rw [← smul_mul_assoc, ← prod_pow_eq_pow_sum, ← prod_smul, Ker, prod_image inj.injOn, nd a ha, nd b hb,
      ← sites_moved m]
    congr 2
    · refine prod_congr rfl fun k hk => ?_
      --> k : ℕ;  hk : k ∈ range 6
      --> ⊢ (-1) ^ Numerics.touch c ty g a b k • (sg (Ath c ty a k) - if Numerics.touch c ty g a b k = 0 then 0 else kap beta i • sg (Numerics.A c a k)) = if Numerics.A c a k = 0 then 1 else if pt (Numerics.A c a k) ∈ sites (Ag c g b) ∧ ↑(200 + ty) = 2 * pt (Numerics.A c a k) i + 1 then kap beta i • σ (pt (Numerics.A c a k)) - σ (refl i (↑(200 + ty)) (pt (Numerics.A c a k))) else σ (refl i (↑(200 + ty)) (pt (Numerics.A c a k)))
      rw [(moved_rf ((h a ha k (mem_range.1 hk)).2.1 ty ht)).sg, Numerics.touch, hi]
      --> ⊢ ((-1) ^ if ty = 1 ∧ co (Numerics.A c a k) ↑i = 100 ∧ (∏ j ∈ range 6, if Ag c g b j = Numerics.A c a k then 0 else 1) = 0 then 1 else 0) • ((act (refl i ↑(200 + ty))) (sg (Numerics.A c a k)) - if (if ty = 1 ∧ co (Numerics.A c a k) ↑i = 100 ∧ (∏ j ∈ range 6, if Ag c g b j = Numerics.A c a k then 0 else 1) = 0 then 1 else 0) = 0 then 0 else kap beta i • sg (Numerics.A c a k)) = …
      generalize Numerics.A c a k = x
      --> x : ℕ  ⊢ (long)
      by_cases e : x = 0
      --> e : x = 0  ⊢ (long)
      · simp [e, co]
      --> e : ¬x = 0  ⊢ (long)
      have : pt x ∈ sites (Ag c g b) ∧ (200 + ty : ℕ) = 2 * pt x i + 1 ↔
          ty = 1 ∧ co x i = 100 ∧ (∏ j ∈ range 6, if Ag c g b j = x then 0 else 1) = 0 := by
        rw [← and_assoc, and_comm]
        --> ⊢ ↑(200 + ty) = 2 * pt x i + 1 ∧ pt x ∈ sites (Ag c g b) ↔ (ty = 1 ∧ co x ↑i = 100) ∧ …
        refine and_congr (by simp only [pt]; omega) ?_
        --> ⊢ pt x ∈ sites (Ag c g b) ↔ (∏ j ∈ range 6, if Ag c g b j = x then 0 else 1) = 0
        simp [sites, prod_eq_zero_iff, pt_inj.eq_iff]
        --> ⊢ (∃ a, (a < 6 ∧ ¬Ag c g b a = 0) ∧ Ag c g b a = x) ↔ ∃ a < 6, Ag c g b a = x
        exact exists_congr fun _ => by omega
      simp only [← this, sg, e, if_false]
      --> ⊢ ((-1) ^ if pt x ∈ sites (Ag c g b) ∧ ↑(200 + ty) = 2 * pt x i + 1 then 1 else 0) • ((act (refl i ↑(200 + ty))) (σ (pt x)) - if (if pt x ∈ sites (Ag c g b) ∧ ↑(200 + ty) = 2 * pt x i + 1 then 1 else 0) = 0 then 0 else kap beta i • σ (pt x)) = if pt x ∈ sites (Ag c g b) ∧ ↑(200 + ty) = 2 * pt x i + 1 then kap beta i • σ (pt x) - σ (refl i (↑(200 + ty)) (pt x)) else σ (refl i (↑(200 + ty)) (pt x))
      split_ifs <;> first | contradiction | simp
    --> ⊢ … = ∏ k ∈ range 6, if Numerics.A c b k = 0 then 1 else σ (r g (pt (Numerics.A c b k)))
    · rw [add_comm, prod_range_add, prod_eq_one (s := range extra) (by simp), mul_one]
      --> ⊢ ∏ x ∈ range 6, … = …
      refine prod_congr rfl fun k hk => ?_
      --> k : ℕ;  hk : k ∈ range 6
      --> ⊢ sg (if k < 6 then Ag c g b k else 0) = if Numerics.A c b k = 0 then 1 else σ (r g (pt (Numerics.A c b k)))
      rw [if_pos (mem_range.1 hk), (m k (mem_range.1 hk)).sg, sg]
      --> ⊢ (act (r g)) (if Numerics.A c b k = 0 then 1 else σ (pt (Numerics.A c b k))) = …
      split_ifs <;> simp
  have p {K} (hK : PSD (Half i 201) K)
      (hr : ∀ j, i ≠ j → ∀ d A B, K (A.image (refl j d)) B = K A (B.image (refl j d))) (ch) (hch : ch < 4) :
      PSD (Half i 201) fun A B => ∑ g ∈ range 4, Numerics.char ch g * K A (B.image (r g)) := by
    have hh {j} (ij : i ≠ j) (d A) (hA : Half i 201 A) : Half i 201 A ∧ Half i 201 (A.image (refl j d)) :=
      ⟨hA, forall_mem_image.2 fun x hx => by simpa [refl, ij] using hA x hx⟩
    intro ι s A u hA
    --> hA✝ : ∀ a < cn c, Half i 201 (A✝ a)
    --> e : ∀ ty < 2, ∀ g < 4, ∀ a < cn c, ∀ b < cn c, … = Numerics.W c ty g a b • Ker beta i (↑(200 + ty)) (A✝ a) (image (r g) (A✝ b))
    --> ι : Type;  s : Finset ι;  A : ι → Finset Site;  u : ι → ℝ;  hA : ∀ a ∈ s, Half i 201 (A a)
    --> ⊢ 0 ≤ ∑ a ∈ s, ∑ b ∈ s, u a * u b * (fun A B => …) (A a) (A b)
    refine (hK.pair id (image r1) ((-1) ^ (ch % 2)) (hh ij _) fun _ _ _ _ => rfl).pair id (image r2)
      ((-1) ^ (ch / 2)) (hh il _) (K' := fun A B => (∑ g ∈ range 4, Numerics.char ch g * K A (B.image (r g))) * 4)
      (fun A B _ _ => ?_) |> fun h => ?_
    --> h : PSD (Half i 201) fun A B => (∑ g ∈ range 4, Numerics.char ch g * K A (image (r g) B)) * 4
    · have := h ι s A u hA
      --> this : 0 ≤ ∑ a ∈ s, ∑ b ∈ s, u a * u b * (fun A B => (∑ g ∈ range 4, Numerics.char ch g * K A (image (r g) B)) * 4) (A a) (A b)
      simp only [← mul_assoc, ← sum_mul] at this; /-> this : 0 ≤ (∑ i ∈ s, ∑ i_1 ∈ s, u i * u i_1 * ∑ g ∈ range 4, Numerics.char ch g * K (A i) (image (r g) (A i_1))) * 4 -/ linarith
    --> hA✝ : ∀ a < cn c, Half i 201 (A✝¹ a)
    --> e : ∀ ty < 2, ∀ g < 4, ∀ a < cn c, ∀ b < cn c, … = Numerics.W c ty g a b • Ker beta i (↑(200 + ty)) (A✝¹ a) (image (r g) (A✝¹ b))
    --> hA : ∀ a ∈ s, Half i 201 (A✝ a);  A B : Finset Site;  x✝¹ : Half i 201 A;  x✝ : Half i 201 B
    --> ⊢ (long)
    · have jl : l ≠ j := by omega
      simp only [id, r1, r2, hr j ij, hr l il]
      interval_cases ch <;>
        simp [sum_range_succ, Numerics.char, r, r1, r2, image_image, Function.comp_def, refl_comm jl] <;> ring
  have p0 := sum_nonneg fun ch hch => (p ((H.rp i 200).comap id
    (fun A hA x hx => by have := hA x hx; omega) fun _ _ _ _ => rfl)
    (fun j ij => ker_refl H ij _) ch (mem_range.1 hch)).gram A hA (Xs_eq c 0 ch)
  --> p0 : 0 ≤ ∑ i_1 ∈ range 4, ∑ a ∈ range (cn c), ∑ b ∈ range (cn c), Numerics.Xs c 0 i_1 a b * ∑ g ∈ range 4, Numerics.char i_1 g * μ (Ker beta i 200 (id (A a)) (id (image (r g) (A b))))
  have p1 := sum_nonneg fun ch hch => (p (H.rp_sub i 200)
    (fun j ij d A B => by simp only [ker_refl H ij]) ch (mem_range.1 hch)).gram A hA (Xs_eq c 1 ch)
  --> p1 : 0 ≤ ∑ i_1 ∈ range 4, ∑ a ∈ range (cn c), ∑ b ∈ range (cn c), Numerics.Xs c 1 i_1 a b * ∑ g ∈ range 4, Numerics.char i_1 g * (μ (Ker beta i (200 + 1) (A a) (image (r g) (A b))) - μ (Ker beta i 200 (A a) (image (r g) (A b))))
  refine (add_nonneg p0 p1).trans_eq ?_
  --> ⊢ ∑ i_1 ∈ range 4, ∑ a ∈ range (cn c), ∑ b ∈ range (cn c), Numerics.Xs c 0 i_1 a b * ∑ g ∈ range 4, Numerics.char i_1 g * μ (Ker beta i 200 (id (A a)) (id (image (r g) (A b)))) + ∑ i_1 ∈ range 4, ∑ a ∈ range (cn c), ∑ b ∈ range (cn c), Numerics.Xs c 1 i_1 a b * ∑ g ∈ range 4, Numerics.char i_1 g * (μ (Ker beta i (200 + 1) (A a) (image (r g) (A b))) - μ (Ker beta i 200 (A a) (image (r g) (A b)))) = …
  simp only [← sum_add_distrib, sum_comm (s := range 4) (t := range (cn c)),
    sum_comm (s := range 2) (t := range (cn c))]
  refine sum_congr rfl fun a ha => sum_congr rfl fun b hb => ?_
  --> a : ℕ;  ha : a ∈ range (cn c);  b : ℕ;  hb : b ∈ range (cn c)
  --> ⊢ ∑ x ∈ range 4, (Numerics.Xs c 0 x a b * ∑ g ∈ range 4, Numerics.char x g * … + Numerics.Xs c 1 x a b * ∑ g ∈ range 4, Numerics.char x g * …) = ∑ x ∈ range 2, ∑ x_1 ∈ range 4, μ (item (3 + ((c * 2 + x) * 4 + x_1)) a b)
  simp only [← mem_range] at e
  --> e : ∀ ty ∈ range 2, ∀ g ∈ range 4, ∀ a ∈ range (cn c), ∀ b ∈ range (cn c), …
  rw [sum_congr rfl fun ty ht => sum_congr rfl fun g hg => congrArg μ (e ty ht g hg a ha b hb)]
  --> ⊢ … = ∑ ty ∈ range 2, ∑ g ∈ range 4, μ (Numerics.W c ty g a b • Ker beta i (↑(200 + ty)) (A a) (image (r g) (A b)))
  simp [sum_range_succ, Numerics.W]; ring

omit H in
lemma sg_NB (l : Fin 3) : sg (NB (2 * l)) = σ (pt O + Pi.single l 1) ∧
    sg (NB (2 * l + 1)) = σ (pt O - Pi.single l 1) := by
  have : ∀ l : Fin 3, NB (2 * l) ≠ 0 ∧ NB (2 * l + 1) ≠ 0 ∧ pt (NB (2 * l)) = pt O + Pi.single l 1 ∧
      pt (NB (2 * l + 1)) = pt O - Pi.single l 1 := by decide
  simp [sg, this l]

omit H in
lemma sg_O : sg O = σ (pt O) := if_neg (by decide)

lemma dlr_items (F : Facts) (a) (ha : a < Numerics.nd) : μ (item 1 a 0) = 0 := by
  rw [item, map_smul, smul_eq_zero, ← H.dlr (pt O) (∏ k ∈ range (extra + 5), sg (Numerics.D a k))
    (prod_mem fun k hk => sg_mem (pt_inj.ne (F.2.2.1 a ha k (mem_range.1 hk))))]
  refine .inr (congrArg _ ?_)
  --> ⊢ (∏ k ∈ range 6, (sg (al 1 a k) - if fr 1 a 0 k = 0 then 0 else vv 1 k • sg (be 1 a k))) * ∏ k ∈ range (extra + 6), sg (ga 1 a 0 k) = (∏ k ∈ range (extra + 5), sg (Numerics.D a k)) * σ (pt O) * ∏ l, (σ (pt O) - tt beta l • σ (pt O + Pi.single l 1)) * (σ (pt O) - tt beta l • σ (pt O - Pi.single l 1))
  rw [mul_comm, prod_range_succ']
  --> ⊢ (∏ k ∈ range (extra + 5), sg (ga 1 a 0 (k + 1))) * sg (ga 1 a 0 0) * ∏ k ∈ range 6, … = …
  simp only [← (sg_NB _).1, ← (sg_NB _).2, ← th_eq, ← sg_O]
  --> ⊢ … = … * sg O * ∏ x, (sg O - th ↑x • sg (NB (2 * ↑x))) * (sg O - th ↑x • sg (NB (2 * ↑x + 1)))
  congr 1
  --> ⊢ ∏ k ∈ range 6, (sg (al 1 a k) - if fr 1 a 0 k = 0 then 0 else vv 1 k • sg (be 1 a k)) = ∏ x, (sg O - th ↑x • sg (NB (2 * ↑x))) * (sg O - th ↑x • sg (NB (2 * ↑x + 1)))
  simp [prod_range_succ, Fin.prod_univ_three, al, fr, vv, be, mul_assoc]

lemma two_point (x y) : μ (σ x * σ y) = μ (σ 0 * σ (x - y)) := by
  rw [← H.sym (isSym_add (-y))]; /-> ⊢ μ ((act fun x => x + -y) (σ x * σ y)) = μ (σ 0 * σ (x - y)) -/ simp [mul_comm, sub_eq_add_neg]

omit H in
lemma binom_eq (n x) : Numerics.binom n x = bn n x := by
  rw [Numerics.binom, bn]
  --> ⊢ (if x ≤ n then ↑(2 * n).factorial / (↑(n + x).factorial * ↑(n - x).factorial) / 4 ^ n else 0) = ↑((2 * n).choose (n + x)) / 4 ^ n
  split_ifs
  --> h✝ : x ≤ n
  --> ⊢ ↑(2 * n).factorial / (↑(n + x).factorial * ↑(n - x).factorial) / 4 ^ n = ↑((2 * n).choose (n + x)) / 4 ^ n
  · rw [Nat.cast_choose ℝ (by omega), show 2 * n - (n + x) = n - x by omega]
  --> h✝ : ¬x ≤ n  ⊢ 0 = ↑((2 * n).choose (n + x)) / 4 ^ n
  · rw [Nat.choose_eq_zero_of_lt (by omega)]; /-> ⊢ 0 = ↑0 / 4 ^ n -/ simp

omit H in
lemma energy_eq (i : Fin 3) (j x) : energy i (grid j) (sh x) = ∑ s ∈ range (4 - i), ∑ t ∈ range (4 - i),
    Numerics.term i j (Numerics.slot i s) (Numerics.slot i t) (x 0).natAbs (x 1).natAbs (x 2).natAbs := by
  have h (f : ℕ → ℝ) : (∑ s ∈ range 9, if sched s = i then f s else 0) =
      ∑ s ∈ range (4 - i), f (Numerics.slot i s) := by
    fin_cases i <;> simp [sum_range_succ, sched, Numerics.slot]
  simp only [energy, ite_and, ← ite_sum_zero, h, dl_lap, Fin.prod_univ_three, Numerics.term,
    Numerics.bu, Numerics.bt, binom_eq, ← Fin.val_inj]
  rfl

lemma ir_items (F : Facts) (hI : ∀ a < ni, Numerics.I a ≠ 0) (h : ¬ Problem.Ordered beta) :
    1 ≤ ∑ a ∈ range 4, μ (item 0 a 0) + ∑ a ∈ range ni, ∑ b ∈ range ni, μ (item 2 a b) := by
  have e2 (x y) : ∏ k ∈ range (extra + 6), sg (two x y k) = sg y * sg x := by
    rw [prod_range_succ', prod_range_succ']; /-> ⊢ (∏ k ∈ range (extra + 4), sg (two x y (k + 1 + 1))) * sg (two x y (0 + 1)) * sg (two x y 0) = sg y * sg x -/ simp [two]
  have := green_bound H.ir beta_pos (fun x => H.mon (mul_mem (σ_mem trivial) (σ_mem trivial)))
    (fun ε hε => ?_) (range ni ×ˢ range ni) (fun p => XI p.1 p.2)
    (fun p => pt (Numerics.I p.1) - pt (Numerics.I p.2)) ?_ ng grid F.2.1.1 F.2.1.2
  --> this : ∑ a ∈ range ni ×ˢ range ni, XI a.1 a.2 * μ (σ 0 * σ (pt (Numerics.I a.1) - pt (Numerics.I a.2))) ≤ ∑ i, res beta (fun x => μ (σ 0 * σ x)) i / 4 * ∑ a ∈ range ni ×ˢ range ni, (XI a.1 a.2 * ∑ j ∈ range ng, (↑(grid (j + 1)) - ↑(grid j)) * (↑(grid (j + 1)) + ↑(grid j) + 1) / 2 * energy i (grid j) (sh (pt (Numerics.I a.1) - pt (Numerics.I a.2))) + |XI a.1 a.2| * (81 * bn (grid ng) 0))
  · have e : ∑ a ∈ range ni, ∑ b ∈ range ni, μ (item 2 a b) = ∑ a ∈ range ni, ∑ b ∈ range ni,
        -(XI a b * μ (σ 0 * σ (pt (Numerics.I a) - pt (Numerics.I b)))) :=
      sum_congr rfl fun a ha => sum_congr rfl fun b hb => by
        --> a : ℕ;  ha : a ∈ range ni;  b : ℕ;  hb : b ∈ range ni
        --> ⊢ μ (item 2 a b) = -(XI a b * μ (σ 0 * σ (pt (Numerics.I a) - pt (Numerics.I b))))
        simp [item, wgt, al, fr, ga, e2, ← two_point H]
        --> ⊢ μ (sg (Numerics.I b) * sg (Numerics.I a)) = μ (σ (pt (Numerics.I a)) * σ (pt (Numerics.I b))) ∨ XI a b = 0
        simp [sg, hI a (mem_range.1 ha), hI b (mem_range.1 hb), mul_comm]
    have g (a b l) : ((pt (Numerics.I a) - pt (Numerics.I b)) l).natAbs = Numerics.gap a b l := by
      simp only [Pi.sub_apply, pt, Numerics.gap]; /-> ⊢ (↑(co (Numerics.I a) ↑l) - ↑(co (Numerics.I b) ↑l)).natAbs = co (Numerics.I a) ↑l - co (Numerics.I b) ↑l + (co (Numerics.I b) ↑l - co (Numerics.I a) ↑l) -/ omega
    have e0 (i : Fin 3) : μ (item 0 i 0) = -2 * en i * μ (σ 0 * σ (Pi.single i 1)) := by
      simp [item, wgt, al, fr, ga, e2, sg_NB, sg_O, two_point H _ (pt O)]
    have e3 : μ (item 0 3 0) = 1 + ∑ i ∈ range 3, kp i * en i := by simp [item, wgt, al, fr, ga, H.one]
    rw [sum_range_succ, e3, sum_range (n := 3), sum_range (n := 3), e]
    --> ⊢ 1 ≤ ∑ i, μ (item 0 (↑i) 0) + (1 + ∑ i, kp ↑i * en ↑i) + ∑ a ∈ range ni, ∑ b ∈ range ni, -(XI a b * μ (σ 0 * σ (pt (Numerics.I a) - pt (Numerics.I b))))
    simp only [sum_product, energy_eq, g, res, Fin.sum_univ_three] at this
    simp only [e0, kp_eq, sum_neg_distrib, en, Numerics.en0, Numerics.KK, Numerics.rest, binom_eq,
      Fin.sum_univ_three]
    simp only [Fin.val_zero, Fin.val_one, Fin.val_two] at this ⊢
    linarith
  --> ε : ℝ;  hε : ε > 0  ⊢ ∃ W, ∀ x ∉ W, μ (σ 0 * σ x) ≤ ε
  · simp only [Problem.Ordered] at h
    --> h : ¬∃ c, 0 < c ∧ ∀ (n : ℕ), c ≤ Problem.magnetisation beta n
    push Not at h
    --> h : ∀ (c : ℝ), 0 < c → ∃ n, Problem.magnetisation beta n < c
    obtain ⟨n, hn⟩ := h ε hε
    --> n : ℕ;  hn : Problem.magnetisation beta n < ε
    exact ⟨_, fun x hx => (H.far n x hx).trans hn.le⟩
  --> ⊢ Pos (∑ a ∈ range ni ×ˢ range ni, XI a.1 a.2 • sh (pt (Numerics.I a.1) - pt (Numerics.I a.2)))
  · have e (a b) : XI a b = ∑ p ∈ (range 8).sigma fun ch => range (Numerics.rk nc (ch / 4) (ch % 4)),
        Numerics.VI p.1 a p.2 * Numerics.VI p.1 b p.2 := by
      rcases le_total a b with h | h <;> simp [XI, Numerics.XI0, h, mul_comm, sum_sigma]
    simp only [e, sum_smul]
    --> ⊢ Pos (∑ x ∈ range ni ×ˢ range ni, ∑ i ∈ (range 8).sigma fun ch => range (Numerics.rk nc (ch / 4) (ch % 4)), (Numerics.VI i.fst x.1 i.snd * Numerics.VI i.fst x.2 i.snd) • sh (pt (Numerics.I x.1) - pt (Numerics.I x.2)))
    rw [sum_comm]
    --> ⊢ Pos (∑ y ∈ …, ∑ x ∈ range ni ×ˢ range ni, (Numerics.VI y.fst x.1 y.snd * Numerics.VI y.fst x.2 y.snd) • …)
    refine posRing.sum_mem fun p _ => ?_
    --> p : (_ : ℕ) × ℕ;  x✝ : p ∈ (range 8).sigma fun ch => range (Numerics.rk nc (ch / 4) (ch % 4))
    --> ⊢ ∑ x ∈ range ni ×ˢ range ni, (Numerics.VI p.fst x.1 p.snd * Numerics.VI p.fst x.2 p.snd) • … ∈ posRing
    have := Pos.sq (∑ a ∈ range ni, Numerics.VI p.1 a p.2 • sh (pt (Numerics.I a)))
    --> this : Pos ((∑ a ∈ range ni, Numerics.VI p.fst a p.snd • sh (pt (Numerics.I a))) * st (∑ a ∈ range ni, Numerics.VI p.fst a p.snd • sh (pt (Numerics.I a))))
    simp only [sq_sum, st_sh, sh_add] at this
    --> this : Pos (∑ x ∈ range ni, ∑ x_1 ∈ range ni, (Numerics.VI p.fst x p.snd * Numerics.VI p.fst x_1 p.snd) • sh (pt (Numerics.I x) + -pt (Numerics.I x_1)))
    rwa [sum_product]

omit H in
lemma sum_range_mul' (n m : ℕ) (f : ℕ → ℝ) :
    ∑ q ∈ range (n * m), f q = ∑ a ∈ range n, ∑ b ∈ range m, f (a * m + b) := by
  induction n with
  | zero => simp
  | succ n ih => rw [Nat.succ_mul, sum_range_add, ih, sum_range_succ]

lemma ordered (F : Facts) : Problem.Ordered beta := by
  by_contra h
  --> h : ¬Problem.Ordered beta  ⊢ False
  refine (items_lt F H).not_ge ?_
  --> ⊢ 1 ≤ μ (∑ q ∈ range nq, ∑ a ∈ range (na q), ∑ b ∈ range (nb q), item q a b)
  simp only [map_sum]
  --> ⊢ 1 ≤ ∑ x ∈ range nq, ∑ x_1 ∈ range (na x), ∑ x_2 ∈ range (nb x), μ (item x x_1 x_2)
  rw [nq, sum_range_add, sum_range_mul', sum_range_mul']
  --> ⊢ 1 ≤ ∑ x ∈ range 3, … + ∑ a ∈ range nc, ∑ b ∈ range 2, ∑ b_1 ∈ range 4, ∑ x ∈ range (na (3 + ((a * 2 + b) * 4 + b_1))), ∑ x_1 ∈ range (nb (3 + ((a * 2 + b) * 4 + b_1))), μ (item (3 + ((a * 2 + b) * 4 + b_1)) x x_1)
  refine le_add_of_le_of_nonneg ((ir_items H F F.2.2.2.2.2.2.2.2.2.2.1 h).trans_eq ?_)
    (sum_nonneg fun c hc => (rp_items H F c (mem_range.1 hc)).trans_eq
      (sum_congr rfl fun ty ht => sum_congr rfl fun g hg => ?_))
  --> ⊢ ∑ a ∈ range 4, μ (item 0 a 0) + ∑ a ∈ range ni, ∑ b ∈ range ni, μ (item 2 a b) = …
  · rw [sum_range (n := 3), Fin.sum_univ_three]
    --> ⊢ … = ∑ x ∈ range (na ↑0), ∑ x_1 ∈ range (nb ↑0), μ (item (↑0) x x_1) + ∑ x ∈ range (na ↑1), ∑ x_1 ∈ range (nb ↑1), μ (item (↑1) x x_1) + ∑ x ∈ range (na ↑2), ∑ x_1 ∈ range (nb ↑2), μ (item (↑2) x x_1)
    simp [na, nb, sum_eq_zero fun a ha => dlr_items H F a (mem_range.1 ha)]
  --> c : ℕ;  hc : c ∈ range nc;  ty : ℕ;  ht : ty ∈ range 2;  g : ℕ;  hg : g ∈ range 4
  --> ⊢ ∑ a ∈ range (cn c), ∑ b ∈ range (cn c), μ (item (3 + ((c * 2 + ty) * 4 + g)) a b) = ∑ x ∈ range (na (3 + ((c * 2 + ty) * 4 + g))), ∑ x_1 ∈ range (nb (3 + ((c * 2 + ty) * 4 + g))), μ (item (3 + ((c * 2 + ty) * 4 + g)) x x_1)
  · rw [mem_range] at ht hg
    --> ht : ty < 2;  hg : g < 4
    generalize hq : 3 + ((c * 2 + ty) * 4 + g) = q
    --> q : ℕ;  hq : 3 + ((c * 2 + ty) * 4 + g) = q
    --> ⊢ ∑ a ∈ range (cn c), ∑ b ∈ range (cn c), μ (item q a b) = ∑ x ∈ range (na q), ∑ x_1 ∈ range (nb q), μ (item q x x_1)
    have : q ≠ 0 ∧ q ≠ 1 ∧ q ≠ 2 ∧ (q - 3) / 8 = c := by omega
    simp only [na, nb, this, if_false]

end
end Ising

theorem main : Facts → Upper (0.304835) := fun F => by
  --> ⊢ Upper 0.304835
  obtain ⟨μ, H⟩ := Ising.exists_state Ising.beta_pos
  --> μ : Ising.Obs →ₗ[ℝ] ℝ;  H : Ising.State Numerics.beta μ
  exact csInf_le ⟨0, by rintro x (rfl | h); exacts [zero_le_one, h.1]⟩
    (.inr ⟨Ising.beta_pos.le, Ising.ordered H F⟩)

end
```
